# Be₂²⁺: mass polarisation: bounds proved in Lean

## Problem

I want rigorous lower and upper bounds on the correlation of the electrons' momenta, which sets the specific mass shift, in the ground state of Be₂²⁺ with its nuclei 8 bohr apart. That is the mean of pᵢ · pⱼ summed over the pairs of electrons, in atomic units. The Hamiltonian is the nonrelativistic Coulomb one, with fixed point nuclei, whose positions the Lean file below gives in bohr. If the lowest level is degenerate, I want the least value over its real wave functions.

## Result

The exact value is between -69.236 and 159.586.

## The claim in Lean 4

```lean
import Mathlib

open MeasureTheory

abbrev Space := EuclideanSpace ℝ (Fin 3)

/-- `N` quantum particles: their masses, their potential energy, and a condition on their wave function. -/
structure Particles (N : ℕ) where
  mass : Fin N → ℝ
  potential : (Fin N → Space) → ℝ
  Allowed : ((Fin N → Space) → ℝ) → Prop

def Particles.IsState {N : ℕ} (S : Particles N) (ψ : (Fin N → Space) → ℝ) : Prop :=
  ContDiff ℝ (⊤ : ℕ∞) ψ ∧ HasCompactSupport ψ ∧ S.Allowed ψ ∧ ∫ x, ψ x ^ 2 = 1

noncomputable def kinetic {N : ℕ} (mass : Fin N → ℝ) (ψ : (Fin N → Space) → ℝ)
    (x : Fin N → Space) : ℝ :=
  ∑ i, ∑ k, fderiv ℝ ψ x (Pi.single i (EuclideanSpace.single k 1)) ^ 2 / (2 * mass i)

noncomputable def Particles.energy {N : ℕ} (S : Particles N) (ψ : (Fin N → Space) → ℝ) : ℝ :=
  ∫ x, (kinetic S.mass ψ x + S.potential x * ψ x ^ 2)

noncomputable def Particles.groundEnergy {N : ℕ} (S : Particles N) : ℝ :=
  sInf (S.energy '' {ψ | S.IsState ψ})

/-- The Pauli principle for electrons, of which the first `up` have spin up and the rest spin down. -/
def Pauli {N : ℕ} (up : ℕ) (ψ : (Fin N → Space) → ℝ) : Prop :=
  ∀ i j : Fin N, i ≠ j → (i.val < up ↔ j.val < up) → ∀ x, ψ (x ∘ Equiv.swap i j) = -ψ x

/-- The Coulomb energy of electrons at `x`, among nuclei given as (charge, position). -/
noncomputable def coulomb {N : ℕ} (nuclei : List (ℝ × Space)) (x : Fin N → Space) : ℝ :=
  ∑ i, ((∑ j ∈ Finset.Iio i, 1 / ‖x i - x j‖) - (nuclei.map fun n => n.1 / ‖x i - n.2‖).sum)

/-- The Coulomb repulsion of the nuclei, with each pair counted once. -/
noncomputable def nuclearRepulsion : List (ℝ × Space) → ℝ
  | [] => 0
  | n :: rest => (rest.map fun m => n.1 * m.1 / ‖n.2 - m.2‖).sum + nuclearRepulsion rest

/-- `N` electrons, `up` of them with spin up, among fixed nuclei. -/
noncomputable def molecule (N up : ℕ) (nuclei : List (ℝ × Space)) : Particles N where
  mass _ := 1
  potential x := coulomb nuclei x + nuclearRepulsion nuclei
  Allowed := Pauli up

/-- The same particles, with a further condition on their wave function. -/
def Particles.restrict {N : ℕ} (S : Particles N) (P : ((Fin N → Space) → ℝ) → Prop) : Particles N :=
  { S with Allowed := fun ψ => S.Allowed ψ ∧ P ψ }

/-- The same particles, with `V` added to their potential energy. -/
def Particles.perturb {N : ℕ} (S : Particles N) (V : (Fin N → Space) → ℝ) : Particles N :=
  { S with potential := fun x => S.potential x + V x }

/-- The energy levels, by the min-max principle. They are counted from 0, with multiplicity. -/
noncomputable def Particles.level {N : ℕ} (S : Particles N) (k : ℕ) : ℝ :=
  sInf {E | ∃ ψ : Fin (k + 1) → (Fin N → Space) → ℝ, ∀ c : Fin (k + 1) → ℝ, ∑ a, c a ^ 2 = 1 →
    S.IsState (∑ a, c a • ψ a) ∧ S.energy (∑ a, c a • ψ a) ≤ E}

noncomputable def mean {N : ℕ} (f ψ : (Fin N → Space) → ℝ) : ℝ :=
  ∫ x, f x * ψ x ^ 2

/-- The value of `A` in the ground state, or its least value if there are several: the lower limit of
`A ψ` as the energy of `ψ` tends to the lowest. -/
noncomputable def Particles.groundValue {N : ℕ} (S : Particles N) (A : ((Fin N → Space) → ℝ) → ℝ) : ℝ :=
  sSup {a | ∃ ε > 0, ∀ ψ, S.IsState ψ → S.energy ψ ≤ S.groundEnergy + ε → a ≤ A ψ}

/-- The mean of pᵢ · pⱼ, summed over the pairs of electrons. -/
noncomputable def momentumCorrelation {N : ℕ} (ψ : (Fin N → Space) → ℝ) : ℝ :=
  ∫ x, ∑ i, ∑ j ∈ Finset.Iio i, ∑ k,
    fderiv ℝ ψ x (Pi.single i (EuclideanSpace.single k 1)) *
      fderiv ℝ ψ x (Pi.single j (EuclideanSpace.single k 1))

noncomputable def nuclei : List (ℝ × Space) :=
  [(4, !₂[0, 0, -4]), (4, !₂[0, 0, 4])]

noncomputable def quantity : ℝ :=
  (molecule 6 3 nuclei).groundValue momentumCorrelation

def Claim (bound : ℝ) : Prop :=
  bound ≤ quantity
```

No numerical facts are assumed, so `Facts` below is just `True`.

## Proof

Comments that start with `-->` or `/->` are Lean's own output: what is new in the first goal and its hypotheses before the next tactic, apart from very long entries. In them, … is a subterm that hasn't changed since that goal or hypothesis was last shown.

```lean
noncomputable section
set_option maxHeartbeats 2000000
open Filter Topology
abbrev X := Fin 6 → Space
abbrev ee (k : Fin 3) : Space := EuclideanSpace.single k 1
abbrev dd (i : Fin 6) (k : Fin 3) : X := Pi.single i (ee k)
section
variable {E : Type} [NormedAddCommGroup E] [NormedSpace ℝ E]
def D (f : E → ℝ) (v x : E) := fderiv ℝ f x v
structure Sm (f : E → ℝ) : Prop where
  s : ContDiff ℝ (⊤:ℕ∞) f
  k : HasCompactSupport f
lemma Sm.c {f : E → ℝ} (h : Sm f) : Continuous f := h.s.continuous
lemma Sm.d {f : E → ℝ} (h : Sm f) (v) : Continuous (D f v) :=
  (h.s.continuous_fderiv (by simp)).clm_apply continuous_const
lemma Sm.l {f : E → ℝ} (h : Sm f) (v x) : HasDerivAt (fun t:ℝ => f (x+t•v)) (D f v x) 0 :=
  (h.s.differentiable (by simp) x).hasFDerivAt.hasLineDerivAt v
lemma Dz {f : E → ℝ} {x} (h : x ∉ tsupport f) (v) : D f v x=0 := by
  simp [D,fderiv_of_notMem_tsupport ℝ h]
lemma Sm.i [MeasureSpace E] [BorelSpace E] [IsFiniteMeasureOnCompacts (volume:Measure E)] {f g : E → ℝ} (h : Sm f)
    (c : Continuous f → (∀ v,Continuous (D f v)) → Continuous g) (z : ∀ x,f x=0 → (∀ v,D f v x=0) → g x=0) : Integrable g :=
  (c h.c h.d).integrable_of_hasCompactSupport (HasCompactSupport.intro h.k fun x hx => z x (image_eq_zero_of_notMem_tsupport hx) (Dz hx))
end
macro "ig " h:term : tactic => `(tactic| exact Sm.i $h (by intro c d; fun_prop) (by intro x a b; simp [a,b]))
instance : (volume : Measure X).IsAddHaarMeasure := Measure.pi.isAddHaarMeasure _
def Z (f : X → ℝ) := Integrable f ∧ ∫ x,f x=0
lemma Zs {n} {f : Fin n → X → ℝ} (h : ∀ i,Z (f i)) : Z fun x => ∑ i,f i x := …  -- left out, as it's much like another proof
lemma Z.le {z f g : X → ℝ} (h : Z z) (a : Integrable f) (b : Integrable g) (l : ∀ x,f x  ≤  g x+z x) : ∫ x,f x  ≤  ∫ x,g x := by
  have := integral_mono a (b.add h.1) l
  --> this : ∫ (x : X), f x ≤ ∫ (x : X), (g + z) x
  rwa [integral_add' b h.1,h.2,add_zero] at this
lemma ibp {f g p : X → ℝ} (h : Sm f) (v : X) (a : Continuous g) (b : Continuous p)
    (l : ∀ x,HasDerivAt (fun t:ℝ => g (x+t•v)) (p x) 0) : Z fun x => g x*(2*f x*D f v x)+p x*f x^2 := by
  have i : Integrable fun x => g x*(2*f x*D f v x) := by ig h
  have j : Integrable fun x => p x*f x^2 := by ig h
  have k : Integrable fun x => g x*f x^2 := by ig h
  refine ⟨i.add j,?_⟩
  --> ⊢ ∫ (x : X), (fun x => g x * (2 * f x * D f v x) + p x * f x ^ 2) x = 0
  rw [integral_add i j,add_eq_zero_iff_eq_neg]
  --> ⊢ ∫ (a : X), g a * (2 * f a * D f v a) = -∫ (a : X), p a * f a ^ 2
  refine integral_bilinear_hasLineDerivAt_right_eq_neg_left_of_integrable (B:=ContinuousLinearMap.mul ℝ ℝ) (v:=v) (f:=g) (f':=p) (g:=fun x => f x^2) j i k (fun x _ => l x) (fun x _ => ?_)
  --> x : X;  x✝ : x ∈ tsupport g  ⊢ HasLineDerivAt ℝ (fun x => f x ^ 2) (2 * f x * D f v x) x v
  exact ((h.l v x).fun_pow 2).congr_deriv (by simp)
def ep (n : ℕ) : ℝ := 1/(n+1)
lemma ep0 (n) : 0<ep n := by unfold ep; positivity
lemma ept : Tendsto ep atTop (𝓝 0) := tendsto_one_div_add_atTop_nhds_zero_nat
def s (n : ℕ) (y : Space) := √(‖y‖^2+ep n)
lemma s0 (n y) : 0<s n y := by have := ep0 n; unfold s; positivity
lemma nq (y : Space) : ‖y‖^2=y 0^2+y 1^2+y 2^2 := by simp [EuclideanSpace.norm_sq_eq,Fin.sum_univ_three]
lemma s2 (n y) : s n y^2=y 0^2+y 1^2+y 2^2+ep n := by
  have := ep0 n
  --> this : 0 < ep n
  rw [s,Real.sq_sqrt (by positivity),nq]
lemma sg (n y) : ‖y‖ ≤ s n y := Real.le_sqrt_of_sq_le (by linarith [ep0 n])
@[fun_prop] lemma sc (n) : Continuous (s n) := by unfold s; fun_prop
def u (n : ℕ) (k : Fin 3) (y : Space) := y k/s n y
def u' (n : ℕ) (k : Fin 3) (y : Space) := (1-u n k y^2)/s n y
@[fun_prop] lemma uc (n k) : Continuous (u n k) := Continuous.div (by fun_prop) (sc n) fun y => (s0 n y).ne'
@[fun_prop] lemma uc' (n k) : Continuous (u' n k) := Continuous.div (by fun_prop) (sc n) fun y => (s0 n y).ne'
lemma sd (n k y) : HasDerivAt (fun t:ℝ => s n (y+t•ee k)) (u n k y) 0 := by
  have := ep0 n
  --> this : 0 < ep n
  refine (((((hasDerivAt_id' (0:ℝ)).smul_const (ee k)).const_add y).norm_sq.add_const (ep n)).sqrt (by positivity)).congr_deriv ?_
  --> ⊢ 2 * inner ℝ (y + 0 • ee k) (1 • ee k) / (2 * √(‖y + 0 • ee k‖ ^ 2 + ep n)) = u n k y
  simp [u,s,EuclideanSpace.inner_single_right,mul_div_mul_left]
lemma ud (n k y) : HasDerivAt (fun t:ℝ => u n k (y+t•ee k)) (u' n k y) 0 := by
  have := s0 n y
  --> this : 0 < s n y
  have h := (((hasDerivAt_id' (0:ℝ)).const_add (y k)).fun_div (sd n k y) (s0 _ _).ne').congr_deriv (g':=u' n k y) (by simp [u',u]; /-> ⊢ (s n y - y.ofLp k * (y.ofLp k / s n y)) / s n y ^ 2 = (1 - (y.ofLp k / s n y) ^ 2) / s n y -/ field_simp)
  --> h : HasDerivAt (fun y_1 => (y.ofLp k + y_1) / s n (y + y_1 • ee k)) (u' n k y) 0
  simpa [u] using h
lemma uq (n y) : ∑ k,u n k y^2=1-ep n/s n y^2 := by
  have := s0 n y
  --> this : 0 < s n y
  simp only [u,Fin.sum_univ_three]; field_simp; /-> ⊢ y.ofLp 0 ^ 2 + y.ofLp 1 ^ 2 + y.ofLp 2 ^ 2 = s n y ^ 2 - ep n -/ linarith [s2 n y]
lemma u1 (n y) : ∑ k,u n k y^2 ≤ 1 := by
  rw [uq]; /-> ⊢ 1 - ep n / s n y ^ 2 ≤ 1 -/ exact sub_le_self _ (div_nonneg (ep0 n).le (sq_nonneg _))
lemma u2 (n y) : 2*(1/s n y) ≤ ∑ k,u' n k y := by
  simp only [u',←Finset.sum_div,mul_one_div]
  --> ⊢ 2 / s n y ≤ (∑ i, (1 - u n i y ^ 2)) / s n y
  apply div_le_div_of_nonneg_right _ (s0 n y).le
  --> ⊢ 2 ≤ ∑ i, (1 - u n i y ^ 2)
  simp; /-> ⊢ 2 ≤ 3 - ∑ x, u n x y ^ 2 -/ linarith [u1 n y]
def C (f : X → ℝ) (L : X → Space) (x : X) := 1/‖L x‖*f x^2
def r (n : ℕ) (y : Space) := ‖y‖/(‖y‖^2+ep n)
@[fun_prop] lemma rc (n) : Continuous (r n) := Continuous.div (by fun_prop) (by fun_prop) fun y => by have := ep0 n; /-> this : 0 < ep n  ⊢ ‖y‖ ^ 2 + ep n ≠ 0 -/ positivity
lemma rl (n y) : r n y ≤ 1/s n y := by
  have := s0 n y
  --> this : 0 < s n y
  rw [r,nq,←s2]; field_simp; /-> ⊢ ‖y‖ ≤ s n y -/ exact sg n y
lemma r0 (n y) : 0 ≤ r n y := by have := ep0 n; unfold r; /-> this : 0 < ep n  ⊢ 0 ≤ ‖y‖ / (‖y‖ ^ 2 + ep n) -/ positivity
lemma rt (y) : Tendsto (r · y) atTop (𝓝 (1/‖y‖)) := by
  by_cases h : ‖y‖=0
  --> h : ‖y‖ = 0
  · simp [r,h]
  --> h : ¬‖y‖ = 0
  rw [show 1/‖y‖=‖y‖/(‖y‖^2+0) by rw [add_zero]; /-> ⊢ 1 / ‖y‖ = ‖y‖ / ‖y‖ ^ 2 -/ field_simp]
  --> ⊢ Tendsto (fun x => r x y) atTop (𝓝 (‖y‖ / (‖y‖ ^ 2 + 0)))
  exact tendsto_const_nhds.div (ept.const_add _) (by positivity)
lemma Ct {f L} (h : Sm f) (c : Continuous L) (i : Integrable (C f L)) : Tendsto (fun n => ∫ x,r n (L x)*f x^2) atTop (𝓝 (∫ x,C f L x)) := by
  refine integral_tendsto_of_tendsto_of_monotone (fun n => by ig h) i (.of_forall fun x a b l => ?_) (.of_forall fun x => (rt _).mul_const _)
  --> x : X;  a b : ℕ;  l : a ≤ b  ⊢ (fun n => r n (L x) * f x ^ 2) a ≤ (fun n => r n (L x) * f x ^ 2) b
  simp only [r,ep]; /-> ⊢ ‖L x‖ / (‖L x‖ ^ 2 + 1 / (↑a + 1)) * f x ^ 2 ≤ ‖L x‖ / (‖L x‖ ^ 2 + 1 / (↑b + 1)) * f x ^ 2 -/ gcongr
lemma hardy {f : X → ℝ} (h : Sm f) (L : X → Space) (c : Continuous L) (v : Fin 3 → X) (l : ∀ x k (t:ℝ),L (x+t•v k)=L x+t•ee k) :
    Integrable (C f L) ∧ ∫ x,C f L x  ≤  ∫ x,(3/16*∑ k,D f (v k) x^2+4/3*f x^2) := by
  have b (n) : ∫ x,r n (L x)*f x^2  ≤  ∫ x,(3/16*∑ k,D f (v k) x^2+4/3*f x^2) := by
    refine (Zs fun k => ibp (g:=fun x => u n k (L x)/2) (p:=fun x => u' n k (L x)/2) h (v k) (by fun_prop) (by fun_prop) fun x => by simp only [l]; exact (ud _ _ _).div_const 2).le (by ig h) (by ig h) fun x => ?_
    --> x : X
    --> ⊢ r n (L x) * f x ^ 2 ≤ … + ∑ i, (u n i (L x) / 2 * (2 * f x * D f (v i) x) + u' n i (L x) / 2 * f x ^ 2)
    have a := mul_le_mul_of_nonneg_right (u1 n (L x)) (sq_nonneg (f x))
    --> a : (∑ k, u n k (L x) ^ 2) * f x ^ 2 ≤ 1 * f x ^ 2
    have b := mul_le_mul_of_nonneg_right (u2 n (L x)) (sq_nonneg (f x))
    --> b : 2 * (1 / s n (L x)) * f x ^ 2 ≤ (∑ k, u' n k (L x)) * f x ^ 2
    have c := mul_le_mul_of_nonneg_right (rl n (L x)) (sq_nonneg (f x))
    --> c : r n (L x) * f x ^ 2 ≤ 1 / s n (L x) * f x ^ 2
    have q (k) := sq_nonneg (D f (v k) x+8/3*u n k (L x)*f x)
    --> q : ∀ (k : Fin 3), 0 ≤ (D f (v k) x + 8 / 3 * u n k (L x) * f x) ^ 2
    simp only [Fin.sum_univ_three] at *
    --> a : (u n 0 (L x) ^ 2 + u n 1 (L x) ^ 2 + u n 2 (L x) ^ 2) * f x ^ 2 ≤ 1 * f x ^ 2
    --> b : 2 * (1 / s n (L x)) * f x ^ 2 ≤ (u' n 0 (L x) + u' n 1 (L x) + u' n 2 (L x)) * f x ^ 2
    --> ⊢ r n (L x) * f x ^ 2 ≤ 3 / 16 * (D f (v 0) x ^ 2 + D f (v 1) x ^ 2 + D f (v 2) x ^ 2) + 4 / 3 * f x ^ 2 + (u n 0 (L x) / 2 * (2 * f x * D f (v 0) x) + u' n 0 (L x) / 2 * f x ^ 2 + (u n 1 (L x) / 2 * (2 * f x * D f (v 1) x) + u' n 1 (L x) / 2 * f x ^ 2) + (u n 2 (L x) / 2 * (2 * f x * D f (v 2) x) + u' n 2 (L x) / 2 * f x ^ 2))
    linarith [q 0,q 1,q 2]
  have i : Integrable (C f L) := by
    have j (n) : Integrable fun x => r n (L x)*f x^2 := by ig h
    refine ⟨Measurable.aestronglyMeasurable (by have := h.c; unfold C; fun_prop),lt_top_iff_ne_top.2 ?_⟩
    --> ⊢ ∫⁻ (a : X), ‖C f L a‖ₑ ≠ ⊤
    have e (x) : ‖C f L x‖ₑ=liminf (fun n => ‖r n (L x)*f x^2‖ₑ) atTop := ((rt (L x)).mul_const (f x^2)).enorm.liminf_eq.symm
    simp only [e]
    --> ⊢ ∫⁻ (a : X), liminf (fun n => ‖r n (L a) * f a ^ 2‖ₑ) atTop ≠ ⊤
    refine ne_top_of_le_ne_top ?_ (lintegral_liminf_le' fun n => (j n).1.enorm)
    --> ⊢ liminf (fun i => ∫⁻ (a : X), ‖r i (L a) * f a ^ 2‖ₑ) atTop ≠ ⊤
    refine ne_top_of_le_ne_top (ENNReal.ofReal_ne_top (r:=∫ x,(3/16*∑ k,D f (v k) x^2+4/3*f x^2))) (liminf_le_of_frequently_le' (.of_forall fun n => ?_))
    --> n : ℕ
    --> ⊢ ∫⁻ (a : X), ‖r n (L a) * f a ^ 2‖ₑ ≤ ENNReal.ofReal (∫ (x : X), 3 / 16 * ∑ k, D f (v k) x ^ 2 + 4 / 3 * f x ^ 2)
    rw [←ofReal_integral_norm_eq_lintegral_enorm (j n)]
    --> ⊢ ENNReal.ofReal (∫ (x : X), ‖r n (L x) * f x ^ 2‖) ≤ …
    apply ENNReal.ofReal_le_ofReal
    --> ⊢ ∫ (x : X), ‖r n (L x) * f x ^ 2‖ ≤ ∫ (x : X), 3 / 16 * ∑ k, D f (v k) x ^ 2 + 4 / 3 * f x ^ 2
    simpa [abs_of_nonneg (r0 _ _)] using b n
  exact ⟨i,le_of_tendsto' (Ct h c i) b⟩
lemma iN {f} (h : Sm f) (i : Fin 6) (a : Space) : Integrable (C f fun x => x i-a) :=
  (hardy h _ (by fun_prop) (dd i) (by intros; simp; abel)).1
lemma hP {f : X → ℝ} (h : Sm f) {i j : Fin 6} (n : j≠i) : Integrable (C f fun x => x i-x j) ∧ ∫ x,C f (fun x => x i-x j) x  ≤  ∫ x,(3/16*∑ k,D f ((1/2:ℝ)•(dd i k-dd j k)) x^2+4/3*f x^2) :=
  hardy h _ (by fun_prop) _ (by intros; simp [n,n.symm]; /-> x✝ : X;  k✝ : Fin 3;  t✝ : ℝ  ⊢ x✝ i + t✝ • 2⁻¹ • ee k✝ - (x✝ j + -(t✝ • 2⁻¹ • ee k✝)) = x✝ i - x✝ j + t✝ • ee k✝ -/ module)
def na : Space := !₂[0,0,-4]
def nb : Space := !₂[0,0,4]
lemma nz (a b : ℝ) : ‖(!₂[0,0,a]:Space)-!₂[0,0,b]‖=|a-b| := by
  simp [EuclideanSpace.norm_eq,Fin.sum_univ_three,Real.sqrt_sq_eq_abs]
abbrev M := molecule 6 3 nuclei
def en (f : X → ℝ) (x : X) := (∑ i,∑ k,D f (dd i k) x^2)/2+M.potential x*f x^2
lemma enE (f) : M.energy f=∫ x,en f x := by
  simp [Particles.energy,en,kinetic,molecule,D,Finset.sum_div]
def HI (f : X → ℝ) (a : ℝ) := Integrable f ∧ ∫ x,f x=a
lemma hi {f : X → ℝ} (h : Integrable f) : HI f (∫ x,f x) := ⟨h,rfl⟩
lemma HI.add {f g a b} (h : HI f a) (k : HI g b) : HI (fun x => f x+g x) (a+b) := ⟨h.1.add k.1,by rw [integral_add h.1 k.1,h.2,k.2]⟩
lemma HI.mul {f a} (h : HI f a) (c) : HI (fun x => c*f x) (c*a) := ⟨h.1.const_mul c,by rw [integral_const_mul,h.2]⟩
lemma his {ι : Type} (t : Finset ι) {f : ι → X → ℝ} {a : ι → ℝ} (h : ∀ i∈t,HI (f i) (a i)) : HI (fun x => ∑ i∈t,f i x) (∑ i∈t,a i) :=
  ⟨integrable_finset_sum _ fun i m => (h i m).1, by rw [integral_finset_sum _ fun i m => (h i m).1]; exact Finset.sum_congr rfl fun i m => (h i m).2⟩
lemma pot (x : X) : M.potential x=(∑ i,∑ j∈Finset.Iio i,1/‖x i-x j‖)-4*∑ i,(1/‖x i-na‖+1/‖x i-nb‖)+2 := by
  have : nuclearRepulsion nuclei=2 := by norm_num [nuclearRepulsion,nuclei,nz]
  simp only [molecule,this]
  --> ⊢ coulomb nuclei x + 2 = ∑ i, ∑ j < i, 1 / ‖x i - x j‖ - 4 * ∑ i, (1 / ‖x i - na‖ + 1 / ‖x i - nb‖) + 2
  simp [coulomb,nuclei,na,nb,Finset.mul_sum,mul_add,div_eq_mul_inv]
lemma hT {f : X → ℝ} (h : Sm f) (i) : HI (fun x => ∑ k,D f (dd i k) x^2) (∫ x,∑ k,D f (dd i k) x^2) := hi (by ig h)
lemma spl {f : X → ℝ} (h : Sm f) (o : ∫ x,f x^2=1) : HI (en f) (1/2*(∑ i,∫ x,∑ k,D f (dd i k) x^2)+(∑ i,∑ j∈Finset.Iio i,∫ x,C f (fun x => x i-x j) x)+(-4)*(∑ i,((∫ x,C f (fun x => x i-na) x)+∫ x,C f (fun x => x i-nb) x))+2*1) := by
  have O : HI (fun x => f x^2) 1 := ⟨by ig h,o⟩
  convert ((((his .univ fun i _ => hT h i).mul (1/2)).add (his .univ fun i _ => his (.Iio i) fun j m => hi (hP h (Finset.mem_Iio.1 m).ne).1)).add ((his .univ fun i _ => (hi (iN h i na)).add (hi (iN h i nb))).mul (-4))).add (O.mul 2) using 1
  --> ⊢ en f = fun x => 1 / 2 * ∑ i, ∑ k, D f (dd i k) x ^ 2 + ∑ i, ∑ i_1 < i, C f (fun x => x i - x i_1) x + -4 * ∑ i, (C f (fun x => x i - na) x + C f (fun x => x i - nb) x) + 2 * f x ^ 2
  ext x; simp only [en,pot,C,←add_mul,←Finset.sum_mul]; /-> x : X  ⊢ (∑ i, ∑ k, D f (dd i k) x ^ 2) / 2 + (∑ i, ∑ j < i, 1 / ‖x i - x j‖ - 4 * ∑ i, (1 / ‖x i - na‖ + 1 / ‖x i - nb‖) + 2) * f x ^ 2 = … + (∑ i, ∑ i_1 < i, 1 / ‖x i - x i_1‖) * f x ^ 2 + -4 * ((∑ i, (1 / ‖x i - na‖ + 1 / ‖x i - nb‖)) * f x ^ 2) + 2 * f x ^ 2 -/ ring
def p (n : ℕ) (y : Space) := s n (y-nb)^2/(s n (y-na)^2+s n (y-nb)^2)
def q (n : ℕ) (y : Space) := 2*s n (y-na)*s n (y-nb)/(s n (y-na)^2+s n (y-nb)^2)^2
lemma S0 (n y) : s n (y-na)^2+s n (y-nb)^2≠0 := by have := s0 n (y-na); /-> this : 0 < s n (y - na) -/ positivity
@[fun_prop] lemma pc (n) : Continuous (p n) := Continuous.div (by fun_prop) (by fun_prop) (S0 n)
@[fun_prop] lemma qc (n) : Continuous (q n) := Continuous.div (by fun_prop) (by fun_prop) fun y => pow_ne_zero _ (S0 n y)
def w (n k y) := p n y*u n k (y-na)+(1-p n y)*u n k (y-nb)
def w' (n k y) := p n y*u' n k (y-na)+(1-p n y)*u' n k (y-nb)+q n y*(s n (y-na)*u n k (y-nb)-s n (y-nb)*u n k (y-na))*(u n k (y-na)-u n k (y-nb))
@[fun_prop] lemma wc (n k) : Continuous (w n k) := by unfold w; /-> ⊢ Continuous fun y => p n y * u n k (y - na) + (1 - p n y) * u n k (y - nb) -/ fun_prop
@[fun_prop] lemma wc' (n k) : Continuous (w' n k) := by unfold w'; /-> ⊢ Continuous fun y => p n y * u' n k (y - na) + (1 - p n y) * u' n k (y - nb) + q n y * (s n (y - na) * u n k (y - nb) - s n (y - nb) * u n k (y - na)) * (u n k (y - na) - u n k (y - nb)) -/ fun_prop
lemma wd (n k y) : HasDerivAt (fun t:ℝ => w n k (y+t•ee k)) (w' n k y) 0 := by
  have b := (sd n k (y-nb)).fun_pow 2
  --> b : HasDerivAt (fun i => s n (y - nb + i • ee k) ^ 2) (↑2 * s n (y - nb + 0 • ee k) ^ (2 - 1) * u n k (y - nb)) 0
  have z := S0 n y
  --> z : s n (y - na) ^ 2 + s n (y - nb) ^ 2 ≠ 0
  have P := b.fun_div (((sd n k (y-na)).fun_pow 2).fun_add b) (by simpa using z)
  simp only [w,p,add_sub_right_comm y]
  --> ⊢ HasDerivAt (fun t => s n (y - nb + t • ee k) ^ 2 / (s n (y - na + t • ee k) ^ 2 + s n (y - nb + t • ee k) ^ 2) * u n k (y - na + t • ee k) + (1 - s n (y - nb + t • ee k) ^ 2 / (s n (y - na + t • ee k) ^ 2 + s n (y - nb + t • ee k) ^ 2)) * u n k (y - nb + t • ee k)) (w' n k y) 0
  refine ((P.fun_mul (ud n k (y-na))).fun_add ((P.const_sub 1).fun_mul (ud n k (y-nb)))).congr_deriv ?_
  simp [w',p,q]; field_simp; ring
lemma poly (t N : ℝ) (h : 8 ≤ t) (a : 0 ≤ N) (b : N ≤ 64) : 0 ≤ 0.54*((t^2+64-N)/2)^2-2*t*(t^2+64-N)-N*(2*t-8.94*(t^2-64+N)/4) := by
  obtain ⟨z,hz,rfl⟩ : ∃ z,0 ≤ z ∧ t=8+z := ⟨t-8,by linarith,by ring⟩
  --> ⊢ 0 ≤ 0.54 * (((8 + z) ^ 2 + 64 - N) / 2) ^ 2 - 2 * (8 + z) * ((8 + z) ^ 2 + 64 - N) - N * (2 * (8 + z) - 8.94 * ((8 + z) ^ 2 - 64 + N) / 4)
  nlinarith [sq_nonneg (N-7.3),mul_nonneg a hz,mul_nonneg a (sq_nonneg z),pow_nonneg hz 3,pow_nonneg hz 4,sq_nonneg z]
lemma wb (n y) (K : ℝ) (hK : 8.94 ≤ K) : 4*(r n (y-na)+r n (y-nb))+K*∑ k,w n k y^2 ≤ 2*∑ k,w' n k y+K+0.54 := by
  have a0 := s0 n (y-na)
  --> a0 : 0 < s n (y - na)
  have b0 := s0 n (y-nb)
  --> b0 : 0 < s n (y - nb)
  have e0 := ep0 n
  --> e0 : 0 < ep n
  have A := uq n (y-na)
  --> A : ∑ k, u n k (y - na) ^ 2 = 1 - ep n / s n (y - na) ^ 2
  have B := uq n (y-nb)
  --> B : ∑ k, u n k (y - nb) ^ 2 = 1 - ep n / s n (y - nb) ^ 2
  have AB : ∑ k,u n k (y-na)*u n k (y-nb)=(s n (y-na)^2+s n (y-nb)^2-64-2*ep n)/(2*s n (y-na)*s n (y-nb)) := by
    simp only [u,Fin.sum_univ_three]; field_simp; rw [s2,s2]; simp [na,nb]; /-> ⊢ (y.ofLp 0 * y.ofLp 0 + y.ofLp 1 * y.ofLp 1 + (y.ofLp 2 + 4) * (y.ofLp 2 - 4)) * 2 = y.ofLp 0 ^ 2 + y.ofLp 1 ^ 2 + (y.ofLp 2 + 4) ^ 2 + ep n + (y.ofLp 0 ^ 2 + y.ofLp 1 ^ 2 + (y.ofLp 2 - 4) ^ 2 + ep n) - 64 - 2 * ep n -/ ring
  have t : 8 ≤ s n (y-na)+s n (y-nb) := by
    have := norm_sub_le (y-na) (y-nb)
    --> this : ‖y - na - (y - nb)‖ ≤ ‖y - na‖ + ‖y - nb‖
    have e : ‖y-na-(y-nb)‖=8 := by rw [sub_sub_sub_cancel_left,na,nb,nz]; /-> ⊢ |4 - -4| = 8 -/ norm_num
    linarith [sg n (y-na),sg n (y-nb)]
  have W : ∑ k,w n k y^2=p n y^2*∑ k,u n k (y-na)^2+(1-p n y)^2*∑ k,u n k (y-nb)^2+2*p n y*(1-p n y)*∑ k,u n k (y-na)*u n k (y-nb) := by
    simp only [w,Fin.sum_univ_three]; ring
  have V : ∑ k,w' n k y=p n y*(3-∑ k,u n k (y-na)^2)/s n (y-na)+(1-p n y)*(3-∑ k,u n k (y-nb)^2)/s n (y-nb)+q n y*((s n (y-na)+s n (y-nb))*∑ k,u n k (y-na)*u n k (y-nb)-s n (y-na)*∑ k,u n k (y-nb)^2-s n (y-nb)*∑ k,u n k (y-na)^2) := by
    simp only [w',u',Fin.sum_univ_three]; ring
  have G : 2*∑ k,u n k (y-na)*u n k (y-nb) ≤ ∑ k,u n k (y-na)^2+∑ k,u n k (y-nb)^2 := by
    rw [Finset.mul_sum,←Finset.sum_add_distrib]; /-> ⊢ ∑ i, 2 * (u n i (y - na) * u n i (y - nb)) ≤ ∑ x, (u n x (y - na) ^ 2 + u n x (y - nb) ^ 2) -/ exact Finset.sum_le_sum fun k _ => by linarith [sq_nonneg (u n k (y-na)-u n k (y-nb))]
  suffices 0 ≤ 2*∑ k,w' n k y+K+0.54-K*∑ k,w n k y^2-4*(1/s n (y-na)+1/s n (y-nb)) by linarith [rl n (y-na),rl n (y-nb)]
  rw [A,B,AB] at G
  --> G : 2 * ((s n (y - na) ^ 2 + s n (y - nb) ^ 2 - 64 - 2 * ep n) / (2 * s n (y - na) * s n (y - nb))) ≤ 1 - ep n / s n (y - na) ^ 2 + (1 - ep n / s n (y - nb) ^ 2)
  rw [W,V,A,B,AB,p,q]
  clear W V A B AB
  generalize s n (y-na)=a at *
  --> a : ℝ;  a0 : 0 < a;  t : 8 ≤ a + s n (y - nb)
  --> G : 2 * ((a ^ 2 + s n (y - nb) ^ 2 - 64 - 2 * ep n) / (2 * a * s n (y - nb))) ≤ 1 - ep n / a ^ 2 + (1 - ep n / s n (y - nb) ^ 2)
  --> ⊢ (long)
  generalize s n (y-nb)=b at *
  --> b : ℝ;  b0 : 0 < b;  t : 8 ≤ a + b
  --> G : 2 * ((a ^ 2 + b ^ 2 - 64 - 2 * ep n) / (2 * a * b)) ≤ 1 - ep n / a ^ 2 + (1 - ep n / b ^ 2)
  --> ⊢ (long)
  generalize ep n=e at *
  --> e : ℝ;  e0 : 0 < e
  --> G : 2 * ((a ^ 2 + b ^ 2 - 64 - 2 * e) / (2 * a * b)) ≤ 1 - e / a ^ 2 + (1 - e / b ^ 2)  ⊢ (long)
  have N : 0 ≤ 64-(a-b)^2 := by
    have g := sub_nonneg.2 G
    --> g : 0 ≤ 1 - e / a ^ 2 + (1 - e / b ^ 2) - 2 * ((a ^ 2 + b ^ 2 - 64 - 2 * e) / (2 * a * b))
    refine (add_nonneg (mul_nonneg (mul_pos a0 b0).le g) (show 0 ≤ e*(a-b)^2/(a*b) by positivity)).trans_eq ?_
    --> ⊢ a * b * (1 - e / a ^ 2 + (1 - e / b ^ 2) - 2 * ((a ^ 2 + b ^ 2 - 64 - 2 * e) / (2 * a * b))) + e * (a - b) ^ 2 / (a * b) = 64 - (a - b) ^ 2
    field_simp; /-> ⊢ b ^ 2 * (a ^ 2 - e) + a ^ 2 * (b ^ 2 - e) - a * b * (a ^ 2 + b ^ 2 - 64 - e * 2) + e * (a - b) ^ 2 = a * b * (64 - (a - b) ^ 2) -/ ring
  have P := poly _ _ t N (by linarith [sq_nonneg (a-b)])
  --> P : 0 ≤ 0.54 * (((a + b) ^ 2 + 64 - (64 - (a - b) ^ 2)) / 2) ^ 2 - 2 * (a + b) * ((a + b) ^ 2 + 64 - (64 - (a - b) ^ 2)) - (64 - (a - b) ^ 2) * (2 * (a + b) - 8.94 * ((a + b) ^ 2 - 64 + (64 - (a - b) ^ 2)) / 4)
  --> ⊢ (long)
  have k := sub_nonneg.2 hK
  --> k : 0 ≤ K - 8.94  ⊢ (long)
  have k0 : 0 ≤ K := by linarith
  refine (div_nonneg (add_nonneg P (show 0 ≤ (K-8.94)*a*b*(64-(a-b)^2)+e*(K*(b^2/a+a^2/b)^2+2*(a^2+b^2)*(b^2/a^3+a^2/b^3)+4*(a+b)*(a-b)^2/(a*b)) by positivity)) (sq_nonneg (a^2+b^2))).trans_eq ?_
  field_simp; ring
def Q (m c K : ℝ) := ∀ P W : Fin 6 → ℝ,0 ≤ 1/2*∑ i,P i^2+m*(∑ i,∑ j∈Finset.Iio i,P i*P j)+4*∑ i,P i*((1-c)*W i+c*∑ j,W j)+K*∑ i,W i^2
lemma io (i : Fin 6) (f : Fin 6 → ℝ) : ∑ j∈Finset.Iio i,f j=∑ j,if j < i then f j else 0 := by
  rw [←Finset.sum_filter]; congr 1; ext; simp
lemma mkQ {m c K : ℝ} (a : ∀ x y:ℝ,0 ≤ (1-m)/2*x^2+4*(1-c)*x*y+K*y^2) (b : ∀ x y:ℝ,0 ≤ (1+5*m)/2*x^2+4*(1+5*c)*x*y+K*y^2) : Q m c K := by
  intro P W
  --> P W : Fin 6 → ℝ
  --> ⊢ 0 ≤ 1 / 2 * ∑ i, P i ^ 2 + m * ∑ i, ∑ j < i, P i * P j + 4 * ∑ i, P i * ((1 - c) * W i + c * ∑ j, W j) + K * ∑ i, W i ^ 2
  have A := Finset.sum_nonneg (s:=.univ) fun i _ => Finset.sum_nonneg (s:=.Iio i) fun j _ => a (P i-P j) (W i-W j)
  --> A : 0 ≤ ∑ i, ∑ i_1 < i, ((1 - m) / 2 * (P i - P i_1) ^ 2 + 4 * (1 - c) * (P i - P i_1) * (W i - W i_1) + K * (W i - W i_1) ^ 2)
  refine (div_nonneg (add_nonneg A (b (∑ i,P i) (∑ i,W i))) (show (0:ℝ) ≤ 6 by simp)).trans_eq ?_
  --> ⊢ (∑ i, ∑ i_1 < i, ((1 - m) / 2 * (P i - P i_1) ^ 2 + 4 * (1 - c) * (P i - P i_1) * (W i - W i_1) + K * (W i - W i_1) ^ 2) + ((1 + 5 * m) / 2 * (∑ i, P i) ^ 2 + (4 * (1 + 5 * c) * ∑ i, P i) * ∑ i, W i + K * (∑ i, W i) ^ 2)) / 6 = …
  simp only [io,Fin.sum_univ_six,Fin.reduceLT,if_true,if_false]; ring
lemma low {m c K f} (H : Q m c K) (hK : 8.94 ≤ K) (S : M.IsState f) : -6*K-1.24 ≤ M.energy f+m*momentumCorrelation f := by
  have h : Sm f := ⟨S.1,S.2.1⟩
  have O : HI (fun x => f x^2) 1 := ⟨by ig h,S.2.2.2⟩
  have A : HI (fun x => ∑ i,∑ j∈Finset.Iio i,∑ k,D f (dd i k) x*D f (dd j k) x) (momentumCorrelation f) := ⟨by ig h,rfl⟩
  have b (n) : 4*∑ i,((∫ x:X,r n (x i-na)*f x^2)+∫ x:X,r n (x i-nb)*f x^2) ≤ 1/2*(∑ i,∫ x,∑ k,D f (dd i k) x^2)+m*momentumCorrelation f+(6*K+3.24)*1 := by
    have I (i a) : Integrable fun x:X => r n (x i-a)*f x^2 := by ig h
    have L := (his .univ fun i _ => (hi (I i na)).add (hi (I i nb))).mul 4
    --> L : HI (fun x => 4 * ∑ i, (r n (x i - na) * f x ^ 2 + r n (x i - nb) * f x ^ 2)) (4 * ∑ i, ((∫ (x : X), r n (x i - na) * f x ^ 2) + ∫ (x : X), r n (x i - nb) * f x ^ 2))
    have R := (((his .univ fun i _ => hT h i).mul (1/2)).add (A.mul m)).add (O.mul (6*K+3.24))
    --> R : HI (fun x => 1 / 2 * ∑ i, ∑ k, D f (dd i k) x ^ 2 + m * ∑ i, ∑ j < i, ∑ k, D f (dd i k) x * D f (dd j k) x + (6 * K + 3.24) * f x ^ 2) ((1 / 2 * ∑ i, ∫ (x : X), ∑ k, D f (dd i k) x ^ 2) + m * momentumCorrelation f + (6 * K + 3.24) * 1)
    rw [←L.2,←R.2]
    --> ⊢ ∫ (x : X), (fun x => 4 * ∑ i, (r n (x i - na) * f x ^ 2 + r n (x i - nb) * f x ^ 2)) x ≤ ∫ (x : X), (fun x => 1 / 2 * ∑ i, ∑ k, D f (dd i k) x ^ 2 + m * ∑ i, ∑ j < i, ∑ k, D f (dd i k) x * D f (dd j k) x + (6 * K + 3.24) * f x ^ 2) x
    have z (i k) := ibp (g:=fun x => 2*((1-c)*w n k (x i)+c*∑ j,w n k (x j))) (p:=fun x => 2*w' n k (x i)) h (dd i k) (by fun_prop) (by fun_prop) fun x => by
      --> i : Fin 6;  k : Fin 3;  x : X
      --> ⊢ HasDerivAt (fun t => 2 * ((1 - c) * w n k ((x + t • dd i k) i) + c * ∑ j, w n k ((x + t • dd i k) j))) (2 * w' n k (x i)) 0
      have d (j) : HasDerivAt (fun t:ℝ => w n k ((x+t•dd i k) j)) (if j=i then w' n k (x i) else 0) 0 := by
        by_cases e : j=i
        --> e : j = i
        · simpa [e] using wd n k (x i)
        --> e : ¬j = i
        · simpa [e] using hasDerivAt_const (0:ℝ) (w n k (x j))
      exact ((((d i).const_mul (1-c)).fun_add ((HasDerivAt.fun_sum (u:=.univ) fun j _ => d j).const_mul c)).const_mul 2).congr_deriv (by simp; /-> ⊢ (1 - c) * w' n k (x i) + c * w' n k (x i) = w' n k (x i) -/ ring)
    --> z : ∀ (i : Fin 6) (k : Fin 3), Z fun x => 2 * ((1 - c) * w n k (x i) + c * ∑ j, w n k (x j)) * (2 * f x * D f (dd i k) x) + 2 * w' n k (x i) * f x ^ 2
    refine (Zs fun i => Zs (z i)).le L.1 R.1 fun x => ?_
    --> x : X
    --> ⊢ … ≤ … + ∑ i, ∑ i_1, (2 * ((1 - c) * w n i_1 (x i) + c * ∑ j, w n i_1 (x j)) * (2 * f x * D f (dd i i_1) x) + 2 * w' n i_1 (x i) * f x ^ 2)
    have a := Finset.sum_nonneg (s:=.univ) fun k _ => H (fun i => D f (dd i k) x) (fun i => w n k (x i)*f x)
    --> a : 0 ≤ ∑ i, (1 / 2 * ∑ i_1, D f (dd i_1 i) x ^ 2 + m * ∑ i_1, ∑ j < i_1, D f (dd i_1 i) x * D f (dd j i) x + 4 * ∑ i_1, D f (dd i_1 i) x * ((1 - c) * (w n i (x i_1) * f x) + c * ∑ j, w n i (x j) * f x) + K * ∑ i_1, (w n i (x i_1) * f x) ^ 2)
    have b := Finset.sum_nonneg (s:=.univ) fun i _ => mul_nonneg (sub_nonneg.2 (wb n (x i) K hK)) (sq_nonneg (f x))
    --> b : 0 ≤ ∑ i, (2 * ∑ k, w' n k (x i) + K + 0.54 - (4 * (r n (x i - na) + r n (x i - nb)) + K * ∑ k, w n k (x i) ^ 2)) * f x ^ 2
    refine sub_nonneg.1 ((add_nonneg a b).trans_eq ?_)
    simp only [io,Fin.sum_univ_six,Fin.sum_univ_three,Fin.reduceLT,if_true,if_false]; ring
  have l := le_of_tendsto' ((tendsto_finset_sum .univ fun i _ => (Ct h (by fun_prop) (iN h i na)).add (Ct h (by fun_prop) (iN h i nb))).const_mul 4) b
  --> l : 4 * ∑ c, ((∫ (x : X), C f (fun x => x c - na) x) + ∫ (x : X), C f (fun x => x c - nb) x) ≤ (1 / 2 * ∑ i, ∫ (x : Fin 6 → Space), ∑ k, D f (dd i k) x ^ 2) + m * momentumCorrelation f + (6 * K + 3.24) * 1
  have : 0 ≤ ∑ i,∑ j∈Finset.Iio i,∫ x,C f (fun x => x i-x j) x := by unfold C; /-> ⊢ 0 ≤ ∑ i, ∑ j < i, ∫ (x : X), 1 / ‖(fun x => x i - x j) x‖ * f x ^ 2 -/ positivity
  rw [enE,(spl h O.2).2]; /-> ⊢ -6 * K - 1.24 ≤ ((1 / 2 * ∑ i, ∫ (x : X), ∑ k, D f (dd i k) x ^ 2) + ∑ i, ∑ j < i, ∫ (x : X), C f (fun x => x i - x j) x) + -4 * ∑ i, ((∫ (x : X), C f (fun x => x i - na) x) + ∫ (x : X), C f (fun x => x i - nb) x) + 2 * 1 + m * momentumCorrelation f -/ linarith
lemma rad (g : ℝ → ℝ) (z : ∀ t,1 ≤ t → g t=0) : ∫ x:Space,g ‖x‖=(4*Real.pi)*∫ t in Set.Ioo (0:ℝ) 1,t^2*g t := by
  rw [integral_fun_norm_addHaar,setIntegral_eq_of_subset_of_forall_diff_eq_zero (s:=Set.Ioo 0 1) measurableSet_Ioi Set.Ioo_subset_Ioi_self]
  --> ⊢ Module.finrank ℝ Space • volume.real (Metric.ball 0 1) • ∫ (x : ℝ) in Set.Ioo 0 1, x ^ (Module.finrank ℝ Space - 1) • g x = …
  · simp [Measure.real,ENNReal.toReal_ofReal (show 0 ≤ Real.pi*4/3 by positivity)]; /-> ⊢ 3 * (Real.pi * 4 / 3 * ∫ (x : ℝ) in Set.Ioo 0 1, x ^ 2 * g x) = 4 * Real.pi * ∫ (x : ℝ) in Set.Ioo 0 1, x ^ 2 * g x -/ ring
  --> ⊢ ∀ x ∈ Set.Ioi 0 \ Set.Ioo 0 1, x ^ (Module.finrank ℝ Space - 1) • g x = 0
  · intro t h; /-> t : ℝ;  h : t ∈ Set.Ioi 0 \ Set.Ioo 0 1  ⊢ t ^ (Module.finrank ℝ Space - 1) • g t = 0 -/ simp [z t (not_lt.1 fun l => h.2 ⟨h.1,l⟩)]
def Y (e t : ℝ) := √(1+e)-√(t^2+e)
def G (n : ℕ) (t : ℝ) := expNegInvGlue (Y (ep n) t/ep n)
lemma Gz (n t) (h : 1 ≤ t) : G n t=0 := expNegInvGlue.zero_of_nonpos (div_nonpos_of_nonpos_of_nonneg (sub_nonpos.2 (Real.sqrt_le_sqrt (by nlinarith))) (ep0 n).le)
@[fun_prop] lemma Gc (n) : Continuous (G n) := (expNegInvGlue.contDiff (n:=0)).continuous.comp (by unfold Y; /-> ⊢ Continuous fun t => (√(1 + ep n) - √(t ^ 2 + ep n)) / ep n -/ fun_prop)
lemma lm (g P : ℝ → ℝ → ℝ) (c : Continuous fun z:ℝ×ℝ => P z.1 z.2) (e : ∀ a t,0<t → t^2*g a t=P a t) (R : ℝ → ℝ) (hR : ∀ t,0 ≤ t → P 0 t=R t) (v : ℝ) (hv : ∫ t in (0:ℝ)..1,R t=v) :
    Tendsto (fun n => ∫ x:Space,g (ep n) ‖x‖*G n ‖x‖^2) atTop (𝓝 (4*Real.pi*v)) := by
  have a (n) : ∫ x:Space,g (ep n) ‖x‖*G n ‖x‖^2=4*Real.pi*∫ t in Set.Ioo (0:ℝ) 1,P (ep n) t*G n t^2 := by
    rw [rad (fun t => g (ep n) t*G n t^2) fun t h => by simp [Gz n t h]]
    --> ⊢ 4 * Real.pi * ∫ (t : ℝ) in Set.Ioo 0 1, t ^ 2 * (g (ep n) t * G n t ^ 2) = …
    congr 1; /-> ⊢ ∫ (t : ℝ) in Set.Ioo 0 1, t ^ 2 * (g (ep n) t * G n t ^ 2) = ∫ (t : ℝ) in Set.Ioo 0 1, P (ep n) t * G n t ^ 2 -/ exact setIntegral_congr_fun measurableSet_Ioo fun t h => by simp only [←mul_assoc,e _ t h.1]
  simp only [a]; apply Tendsto.const_mul
  --> ⊢ Tendsto (fun x => ∫ (t : ℝ) in Set.Ioo 0 1, P (ep x) t * G x t ^ 2) atTop (𝓝 v)
  rw [←hv,intervalIntegral.integral_of_le zero_le_one,integral_Ioc_eq_integral_Ioo]
  --> ⊢ Tendsto … atTop (𝓝 (∫ (t : ℝ) in Set.Ioo 0 1, R t ∂volume))
  obtain ⟨B,hB⟩ := (isCompact_Icc (a:=((0,0):ℝ×ℝ)) (b:=(1,1))).exists_bound_of_continuousOn c.continuousOn
  --> B : ℝ;  hB : ∀ x ∈ Set.Icc (0, 0) (1, 1), ‖P x.1 x.2‖ ≤ B
  refine tendsto_integral_of_dominated_convergence (fun _ => B) (fun n => ((c.comp (Continuous.prodMk_right (ep n))).mul ((Gc n).pow 2)).aestronglyMeasurable) (integrable_const _) (fun n => ?_) ?_ <;> filter_upwards [ae_restrict_mem measurableSet_Ioo] with t h
  --> n : ℕ;  t : ℝ;  h : t ∈ Set.Ioo 0 1  ⊢ ‖P (ep n) t * G n t ^ 2‖ ≤ B
  · rw [norm_mul]
    --> ⊢ ‖P (ep n) t‖ * ‖G n t ^ 2‖ ≤ B
    refine (mul_le_of_le_one_right (norm_nonneg _) ?_).trans (hB (ep n,t) ⟨⟨(ep0 n).le,h.1.le⟩,?_,h.2.le⟩)
    --> ⊢ ‖G n t ^ 2‖ ≤ 1
    · rw [norm_pow]; apply pow_le_one₀ (norm_nonneg _)
      --> ⊢ ‖G n t‖ ≤ 1
      unfold G; generalize Y (ep n) t/ep n=z
      --> z : ℝ  ⊢ ‖expNegInvGlue z‖ ≤ 1
      unfold expNegInvGlue; split_ifs <;> simp; /-> h✝ : ¬z ≤ 0  ⊢ 0 ≤ z -/ linarith
    --> ⊢ (ep n, t).1 ≤ (1, 1).1
    · show 1/((n:ℝ)+1) ≤ 1
      exact div_le_one_of_le₀ (by simp) (by positivity)
  --> t : ℝ;  h : t ∈ Set.Ioo 0 1  ⊢ Tendsto (fun n => P (ep n) t * G n t ^ 2) atTop (𝓝 (R t))
  · have y : Tendsto (fun n => Y (ep n) t) atTop (𝓝 (Y 0 t)) := ((show Continuous (Y · t) by unfold Y; fun_prop).tendsto 0).comp ept
    have yp (a) (l : 0 ≤ a) : 0<Y a t := sub_pos.2 (Real.sqrt_lt_sqrt (by positivity) (by nlinarith [h.1,h.2]))
    have g (n) : G n t=Real.exp (-(ep n/Y (ep n) t)) := by
      simp [G,expNegInvGlue,(div_pos (yp _ (ep0 n).le) (ep0 n)).not_ge]
    simpa [g,hR t h.1.le] using ((c.tendsto (0,t)).comp (ept.prodMk_nhds tendsto_const_nhds)).mul ((ept.div y (yp 0 le_rfl).ne').neg.rexp.pow 2)
def F (n : ℕ) (x : Space) := Y (ep n) ‖x‖^5*G n ‖x‖
lemma Fs (n) : Sm (F n) := by
  have := ep0 n
  --> this : 0 < ep n
  have y : ContDiff ℝ (⊤:ℕ∞) fun x:Space => Y (ep n) ‖x‖ := contDiff_const.sub (((contDiff_norm_sq ℝ).add contDiff_const).sqrt fun x => by positivity)
  exact ⟨(y.pow 5).mul (expNegInvGlue.contDiff.comp (y.div_const _)),.intro (isCompact_closedBall 0 1) fun x h => by simp at h; /-> x : Space;  h : 1 < ‖x‖  ⊢ F n x = 0 -/ simp [F,Gz n _ h.le]⟩
lemma Fd (n k x) : D (F n) (ee k) x= -((5*Y (ep n) ‖x‖^4+ep n*Y (ep n) ‖x‖^3)*G n ‖x‖*u n k x) := by
  have := ep0 n
  --> this : 0 < ep n
  have y : HasDerivAt (fun t:ℝ => Y (ep n) ‖x+t•ee k‖) (-u n k x) 0 := (sd n k x).const_sub _
  have g (z) : HasDerivAt expNegInvGlue (z⁻¹^2*expNegInvGlue z) z := by simpa using expNegInvGlue.hasDerivAt_polynomial_eval_inv_mul 1 z
  refine (((Fs n).l _ _).unique ((y.fun_pow 5).fun_mul ((g _).comp 0 (y.div_const (ep n))))).trans ?_
  --> ⊢ ↑5 * Y (ep n) ‖x + 0 • ee k‖ ^ (5 - 1) * -u n k x * G n ‖x + 0 • ee k‖ + Y (ep n) ‖x + 0 • ee k‖ ^ 5 * ((Y (ep n) ‖x + 0 • ee k‖ / ep n)⁻¹ ^ 2 * expNegInvGlue (Y (ep n) ‖x + 0 • ee k‖ / ep n) * (-u n k x / ep n)) = …
  simp [G]
  --> ⊢ -(5 * Y (ep n) ‖x‖ ^ 4 * u n k x * expNegInvGlue (Y (ep n) ‖x‖ / ep n)) + Y (ep n) ‖x‖ ^ 5 * ((ep n / Y (ep n) ‖x‖) ^ 2 * expNegInvGlue (Y (ep n) ‖x‖ / ep n) * (-u n k x / ep n)) = -(… * expNegInvGlue (Y (ep n) ‖x‖ / ep n) * u n k x)
  by_cases h : Y (ep n) ‖x‖=0
  --> h : Y (ep n) ‖x‖ = 0
  · simp [h]
  --> h : ¬Y (ep n) ‖x‖ = 0
  · field_simp; /-> ⊢ u n k x * expNegInvGlue (Y (ep n) ‖x‖ / ep n) * (-(5 * Y (ep n) ‖x‖) + -ep n) = -(u n k x * expNegInvGlue (Y (ep n) ‖x‖ / ep n) * (5 * Y (ep n) ‖x‖ + ep n)) -/ ring
lemma beta (a b c : ℝ) (k : ℕ) (R : ℝ → ℝ) (h : ∀ t,R (1-t)=a*t^k+b*t^(k+1)+c*t^(k+2)) : ∫ t in (0:ℝ)..1,R t=a/(k+1)+b/(k+1+1)+c/(k+2+1) := by
  have := intervalIntegral.integral_comp_sub_left (a:=0) (b:=1) R 1
  --> this : ∫ (x : ℝ) in 0..1, R (1 - x) = ∫ (x : ℝ) in 1 - 1..1 - 0, R x
  simp only [h,sub_self,sub_zero] at this
  --> this : ∫ (x : ℝ) in 0..1, a * x ^ k + b * x ^ (k + 1) + c * x ^ (k + 2) = ∫ (x : ℝ) in 0..1, R x
  rw [←this,intervalIntegral.integral_add,intervalIntegral.integral_add]
  --> ⊢ ((∫ (x : ℝ) in 0..1, a * x ^ k) + ∫ (x : ℝ) in 0..1, b * x ^ (k + 1)) + ∫ (x : ℝ) in 0..1, c * x ^ (k + 2) = …
  · simp [div_eq_mul_inv]
  --> ⊢ IntervalIntegrable (fun x => a * x ^ k) volume 0 1
  all_goals exact Continuous.intervalIntegrable (by fun_prop) _ _
lemma base : ∃ n,0<∫ x,F n x^2 ∧ (∫ x,∑ k,D (F n) (ee k) x^2) ≤ 43.334*∫ x,F n x^2 ∧ 6.4999*(∫ x,F n x^2) ≤ ∫ x,1/‖x‖*F n x^2 := by
  have a := lm (fun e t => (Y e t^5)^2) (fun e t => t^2*(Y e t^5)^2) (by unfold Y; fun_prop) (by intros; rfl) (fun t => t^2*((1-t)^5)^2) (by intro t h; simp [Y,h]) (1/858) (by rw [beta 1 (-2) 1 10 _ (by intro t; ring)]; /-> ⊢ 1 / (↑10 + 1) + -2 / (↑10 + 1 + 1) + 1 / (↑10 + 2 + 1) = 1 / 858 -/ norm_num)
  --> a : Tendsto (fun n => ∫ (x : Space), (Y (ep n) ‖x‖ ^ 5) ^ 2 * G n ‖x‖ ^ 2) atTop (𝓝 (4 * Real.pi * (1 / 858)))
  have b := lm (fun e t => (5*Y e t^4+e*Y e t^3)^2) (fun e t => t^2*(5*Y e t^4+e*Y e t^3)^2) (by unfold Y; fun_prop) (by intros; rfl) (fun t => t^2*(5*(1-t)^4)^2) (by intro t h; simp [Y,h]) (5/99) (by rw [beta 25 (-50) 25 8 _ (by intro t; ring)]; /-> ⊢ 25 / (↑8 + 1) + -50 / (↑8 + 1 + 1) + 25 / (↑8 + 2 + 1) = 5 / 99 -/ norm_num)
  --> b : Tendsto (fun n => ∫ (x : Space), (5 * Y (ep n) ‖x‖ ^ 4 + ep n * Y (ep n) ‖x‖ ^ 3) ^ 2 * G n ‖x‖ ^ 2) atTop (𝓝 (4 * Real.pi * (5 / 99)))
  have c := lm (fun e t => 1/t*(Y e t^5)^2) (fun e t => t*(Y e t^5)^2) (by unfold Y; fun_prop) (by intros; field_simp) (fun t => t*((1-t)^5)^2) (by intro t h; simp [Y,h]) (1/132) (by rw [beta 1 (-1) 0 10 _ (by intro t; ring)]; /-> ⊢ 1 / (↑10 + 1) + -1 / (↑10 + 1 + 1) + 0 / (↑10 + 2 + 1) = 1 / 132 -/ norm_num)
  --> c : Tendsto (fun n => ∫ (x : Space), 1 / ‖x‖ * (Y (ep n) ‖x‖ ^ 5) ^ 2 * G n ‖x‖ ^ 2) atTop (𝓝 (4 * Real.pi * (1 / 132)))
  have := Real.pi_pos
  --> this : 0 < Real.pi
  obtain ⟨n,A,B,C⟩ := ((a.eventually_const_lt (u:=0) (by positivity)).and ((b.eventually_lt (a.const_mul 43.334) (by linarith)).and ((a.const_mul 6.4999).eventually_lt c (by linarith)))).exists
  --> n : ℕ;  A : 0 < ∫ (x : Space), (Y (ep n) ‖x‖ ^ 5) ^ 2 * G n ‖x‖ ^ 2
  --> B : ∫ (x : Space), (5 * Y (ep n) ‖x‖ ^ 4 + ep n * Y (ep n) ‖x‖ ^ 3) ^ 2 * G n ‖x‖ ^ 2 < 43.334 * ∫ (x : Space), (Y (ep n) ‖x‖ ^ 5) ^ 2 * G n ‖x‖ ^ 2
  --> C : 6.4999 * ∫ (x : Space), (Y (ep n) ‖x‖ ^ 5) ^ 2 * G n ‖x‖ ^ 2 < ∫ (x : Space), 1 / ‖x‖ * (Y (ep n) ‖x‖ ^ 5) ^ 2 * G n ‖x‖ ^ 2
  have e (x) : F n x^2=(Y (ep n) ‖x‖^5)^2*G n ‖x‖^2 := mul_pow _ _ _
  use n; simp only [e]
  --> ⊢ 0 < ∫ (x : Space), (Y (ep n) ‖x‖ ^ 5) ^ 2 * G n ‖x‖ ^ 2 ∧ … ≤ 43.334 * ∫ (x : Space), (Y (ep n) ‖x‖ ^ 5) ^ 2 * G n ‖x‖ ^ 2 ∧ 6.4999 * ∫ (x : Space), (Y (ep n) ‖x‖ ^ 5) ^ 2 * G n ‖x‖ ^ 2 ≤ ∫ (x : Space), 1 / ‖x‖ * ((Y (ep n) ‖x‖ ^ 5) ^ 2 * G n ‖x‖ ^ 2)
  refine ⟨A,le_trans ?_ B.le,by simpa only [mul_assoc] using C.le⟩
  --> ⊢ … ≤ ∫ (x : Space), (5 * Y (ep n) ‖x‖ ^ 4 + ep n * Y (ep n) ‖x‖ ^ 3) ^ 2 * G n ‖x‖ ^ 2
  refine integral_mono (by ig (Fs n)) (Continuous.integrable_of_hasCompactSupport (by unfold Y; fun_prop) (.intro (isCompact_closedBall 0 1) fun x h => by simp at h; simp [Gz n _ h.le])) fun x => ?_
  --> x : Space
  --> ⊢ ∑ k, D (F n) (ee k) x ^ 2 ≤ (5 * Y (ep n) ‖x‖ ^ 4 + ep n * Y (ep n) ‖x‖ ^ 3) ^ 2 * G n ‖x‖ ^ 2
  simp only [Fd,neg_sq,mul_pow,←Finset.mul_sum]
  --> ⊢ … * ∑ i, u n i x ^ 2 ≤ (5 * Y (ep n) ‖x‖ ^ 4 + ep n * Y (ep n) ‖x‖ ^ 3) ^ 2 * G n ‖x‖ ^ 2
  exact mul_le_of_le_one_right (by positivity) (u1 n x)
structure Orb (c : Space) (R : ℝ) (f : Space → ℝ) : Prop where
  s : Sm f
  z : ∀ x,f x≠0 → ‖x-c‖ ≤ R
  o : ∫ x,f x^2=1
  t : ∫ x,∑ k,D f (ee k) x^2 ≤ 43.334/R^2
  v : 6.4999/R ≤ ∫ x,1/‖x-c‖*f x^2
lemma orb (c R) (h : 0<R) : ∃ f,Orb c R f := by
  obtain ⟨n,A,B,C⟩ := base
  --> n : ℕ;  A : 0 < ∫ (x : Space), F n x ^ 2
  --> B : ∫ (x : Space), ∑ k, D (F n) (ee k) x ^ 2 ≤ 43.334 * ∫ (x : Space), F n x ^ 2
  --> C : 6.4999 * ∫ (x : Space), F n x ^ 2 ≤ ∫ (x : Space), 1 / ‖x‖ * F n x ^ 2
  generalize hN : ∫ x,F n x^2=N at *
  --> N : ℝ;  hN : ∫ (x : Space), F n x ^ 2 = N;  A : 0 < N
  --> B : ∫ (x : Space), ∑ k, D (F n) (ee k) x ^ 2 ≤ 43.334 * N
  --> C : 6.4999 * N ≤ ∫ (x : Space), 1 / ‖x‖ * F n x ^ 2
  obtain ⟨a,ha⟩ : ∃ a:ℝ,a^2=1/(R^3*N) := ⟨_,Real.sq_sqrt (by positivity)⟩
  let f (x) := a*F n (R⁻¹•(x-c))
  have I (g : Space → ℝ) : ∫ x,g (R⁻¹•(x-c))=R^3*∫ x,g x := by
    rw [integral_sub_right_eq_self (fun x => g (R⁻¹•x)),Measure.integral_comp_inv_smul_of_nonneg _ _ h.le]; /-> ⊢ R ^ Module.finrank ℝ Space • ∫ (x : Space), g x ∂volume = R ^ 3 * ∫ (x : Space), g x -/ simp
  have nn (x:Space) : ‖R⁻¹•x‖=‖x‖/R := by simp [norm_smul,abs_of_pos h,div_eq_inv_mul]
  have z (x) (l : ¬‖x-c‖ ≤ R) : f x=0 := by
    simp only [f,F,nn,Gz n _ ((one_le_div h).2 (not_le.1 l).le),mul_zero]
  have S : Sm f := ⟨contDiff_const.mul ((Fs n).s.comp (by fun_prop)),.intro (isCompact_closedBall c R) fun x l => z x (by rwa [←mem_closedBall_iff_norm])⟩
  have d (v x) : D f v x=a/R*D (F n) v (R⁻¹•(x-c)) := by
    have e (t:ℝ) : R⁻¹•(x-c)+t•R⁻¹•v=R⁻¹•(x+t•v-c) := by module
    have := ((Fs n).l (R⁻¹•v) (R⁻¹•(x-c))).const_mul a
    --> this : HasDerivAt (fun y => a * F n (R⁻¹ • (x - c) + y • R⁻¹ • v)) (a * D (F n) (R⁻¹ • v) (R⁻¹ • (x - c))) 0
    simp only [e] at this
    --> this : HasDerivAt (fun y => a * F n (R⁻¹ • (x + y • v - c))) (a * D (F n) (R⁻¹ • v) (R⁻¹ • (x - c))) 0
    rw [(S.l v x).unique this]; simp [D]; /-> ⊢ a * (R⁻¹ * (fderiv ℝ (F n) (R⁻¹ • (x - c))) v) = a / R * (fderiv ℝ (F n) (R⁻¹ • (x - c))) v -/ ring
  refine ⟨f,S,fun x => not_imp_comm.1 (z x),?_,?_,?_⟩
  --> ⊢ ∫ (x : Space), f x ^ 2 = 1
  · simp only [f,mul_pow]; rw [integral_const_mul,I (F n ·^2),hN,ha]; /-> ⊢ 1 / (R ^ 3 * N) * (R ^ 3 * N) = 1 -/ field_simp
  --> ⊢ ∫ (x : Space), ∑ k, D f (ee k) x ^ 2 ≤ 43.334 / R ^ 2
  · simp only [d,mul_pow,←Finset.mul_sum]
    --> ⊢ ∫ (x : Space), (a / R) ^ 2 * ∑ i, D (F n) (ee i) (R⁻¹ • (x - c)) ^ 2 ≤ 43.334 / R ^ 2
    rw [integral_const_mul,I (fun x => ∑ k,D (F n) (ee k) x^2),div_pow,ha]
    --> ⊢ 1 / (R ^ 3 * N) / R ^ 2 * (R ^ 3 * ∫ (x : Space), ∑ k, D (F n) (ee k) x ^ 2) ≤ 43.334 / R ^ 2
    grw [B]; apply le_of_eq; /-> ⊢ 1 / (R ^ 3 * N) / R ^ 2 * (R ^ 3 * (43.334 * N)) = 43.334 / R ^ 2 -/ field_simp
  --> ⊢ 6.4999 / R ≤ ∫ (x : Space), 1 / ‖x - c‖ * f x ^ 2
  · have e (x) : 1/‖x-c‖*f x^2=a^2/R*(1/‖R⁻¹•(x-c)‖*F n (R⁻¹•(x-c))^2) := by
      simp only [f,nn]; /-> ⊢ 1 / ‖x - c‖ * (a * F n (R⁻¹ • (x - c))) ^ 2 = a ^ 2 / R * (1 / (‖x - c‖ / R) * F n (R⁻¹ • (x - c)) ^ 2) -/ field_simp
    simp only [e]; rw [integral_const_mul,I (fun x => 1/‖x‖*F n x^2),ha]
    --> ⊢ 6.4999 / R ≤ 1 / (R ^ 3 * N) / R * (R ^ 3 * ∫ (x : Space), 1 / ‖x‖ * F n x ^ 2)
    grw [←C]; apply le_of_eq; /-> ⊢ 6.4999 / R = 1 / (R ^ 3 * N) / R * (R ^ 3 * (6.4999 * N)) -/ field_simp
def cz : Fin 6 → ℝ := ![-4,4,100000,-4,4,-100000]
def ce (i : Fin 6) : Space := !₂[0,0,cz i]
def ra : Fin 6 → ℝ := ![1.75,1.75,1000,1.75,1.75,1000]
lemma tri {x y : Space} {i j} (a : ‖x-ce i‖ ≤ ra i) (b : ‖y-ce j‖ ≤ ra j) : |cz i-cz j|-ra i-ra j ≤ ‖x-y‖ := by
  have := dist_triangle4 (ce i) x y (ce j)
  --> this : dist (ce i) (ce j) ≤ dist (ce i) x + dist x y + dist y (ce j)
  rw [dist_comm _ x] at this
  --> this : dist (ce i) (ce j) ≤ dist x (ce i) + dist x y + dist y (ce j)
  simp only [dist_eq_norm] at this
  --> this : ‖ce i - ce j‖ ≤ ‖x - ce i‖ + ‖x - y‖ + ‖y - ce j‖
  linarith [show ‖ce i-ce j‖=|cz i-cz j| from nz _ _]
lemma prodS : ∃ f : X → ℝ,Sm f ∧ (∀ i,∀ x∈tsupport f,‖x i-ce i‖ ≤ ra i) ∧ ∫ x,f x^2=1 ∧ ∫ x,en f x ≤  -24.559 := by
  choose g H using fun i => orb (ce i) (ra i) (by fin_cases i <;> norm_num [ra])
  --> g : Fin 6 → Space → ℝ;  H : ∀ (i : Fin 6), Orb (ce i) (ra i) (g i)
  obtain ⟨f,hf⟩ : ∃ f : X → ℝ,f=fun x => ∏ i,g i (x i) := ⟨_,rfl⟩
  have z (x) (h : f x≠0) (i) : ‖x i-ce i‖ ≤ ra i := (H i).z _ (by rw [hf] at h; /-> x : X;  h : (fun x => ∏ i, g i (x i)) x ≠ 0;  i : Fin 6  ⊢ g i (x i) ≠ 0 -/ exact Finset.prod_ne_zero_iff.1 h i (by simp))
  have h : Sm f := ⟨by rw [hf]; exact contDiff_prod fun i _ => (H i).s.s.comp (by fun_prop),.intro (isCompact_univ_pi fun i => isCompact_closedBall (ce i) (ra i)) fun x => not_imp_comm.1 fun l i _ => mem_closedBall_iff_norm.2 (z x l i)⟩
  have fe (i x) : f x=g i (x i)*∏ j∈Finset.univ.erase i,g j (x j) := by
    rw [hf]; /-> ⊢ (fun x => ∏ i, g i (x i)) x = g i (x i) * ∏ j ∈ Finset.univ.erase i, g j (x j) -/ exact (Finset.mul_prod_erase _ (fun j => g j (x j)) (by simp)).symm
  have I (i) (a : Space → ℝ) : ∫ x:X,a (x i)*(∏ j∈Finset.univ.erase i,g j (x j))^2=∫ y,a y := by
    have := integral_fintype_prod_volume_eq_prod (fun j y => if j=i then a y else g j y^2)
    --> this : (∫ (x : Fin 6 → Space), ∏ i_1, if i_1 = i then a (x i_1) else g i_1 (x i_1) ^ 2) = ∏ i_1, ∫ (x : Space), if i_1 = i then a x else g i_1 x ^ 2
    rw [Finset.prod_eq_single i (fun j _ n => by simp [n,(H j).o]) (by simp)] at this
    --> this : … = ∫ (x : Space), if i = i then a x else g i x ^ 2
    simp only [if_true] at this
    --> this : (∫ (x : Fin 6 → Space), ∏ i_1, if i_1 = i then a (x i_1) else g i_1 (x i_1) ^ 2) = ∫ (x : Space), a x
    rw [←this]; congr 1; ext x
    --> x : X
    --> ⊢ a (x i) * (∏ j ∈ Finset.univ.erase i, g j (x j)) ^ 2 = ∏ i_1, if i_1 = i then a (x i_1) else g i_1 (x i_1) ^ 2
    simp [Finset.prod_ite,Finset.filter_eq',Finset.filter_ne',Finset.prod_pow]
  have o : ∫ x,f x^2=1 := by simp only [fe 0,mul_pow]; /-> ⊢ ∫ (x : X), g 0 (x 0) ^ 2 * (∏ j ∈ Finset.univ.erase 0, g j (x j)) ^ 2 = 1 -/ rw [I 0 (g 0 ·^2),(H 0).o]
  have O : HI (fun x => f x^2) 1 := ⟨by ig h,o⟩
  have d (i k x) : D f (dd i k) x=D (g i) (ee k) (x i)*∏ j∈Finset.univ.erase i,g j (x j) := by
    refine (h.l _ _).unique ((((H i).s.l _ _).mul_const _).congr_of_eventuallyEq (.of_forall fun t => ?_))
    --> t : ℝ
    --> ⊢ (fun t => f (x + t • dd i k)) t = (fun y => g i (x i + y • ee k) * ∏ j ∈ Finset.univ.erase i, g j (x j)) t
    beta_reduce; rw [fe i]; congr 1
    --> ⊢ g i ((x + t • dd i k) i) = g i (x i + t • ee k)
    · simp
    --> ⊢ ∏ j ∈ Finset.univ.erase i, g j ((x + t • dd i k) j) = ∏ j ∈ Finset.univ.erase i, g j (x j)
    · exact Finset.prod_congr rfl fun j m => by simp [Finset.ne_of_mem_erase m]
  have T (i) : ∫ x,∑ k,D f (dd i k) x^2 ≤ 43.334/ra i^2 := by
    simp only [d,mul_pow,←Finset.sum_mul]; rw [I i fun y => ∑ k,D (g i) (ee k) y^2]; /-> ⊢ ∫ (y : Space), ∑ k, D (g i) (ee k) y ^ 2 ≤ 43.334 / ra i ^ 2 -/ exact (H i).t
  have cr (i j k) (n : j≠i) : HI (fun x => D f (dd i k) x*D f (dd j k) x) 0 := by
    refine ⟨by ig h,?_⟩
    --> ⊢ ∫ (x : X), (fun x => D f (dd i k) x * D f (dd j k) x) x = 0
    have e (i x) : D f (dd i k) x=∏ l,if l=i then D (g l) (ee k) (x l) else g l (x l) := by
      simp [d,Finset.prod_ite,Finset.filter_eq',Finset.filter_ne']
    simp only [e,←Finset.prod_mul_distrib]
    --> ⊢ (∫ (x : X), ∏ x_1, (if x_1 = i then D (g x_1) (ee k) (x x_1) else g x_1 (x x_1)) * if x_1 = j then D (g x_1) (ee k) (x x_1) else g x_1 (x x_1)) = 0
    rw [integral_fintype_prod_volume_eq_prod (fun l y => (if l=i then D (g l) (ee k) y else g l y)*(if l=j then D (g l) (ee k) y else g l y))]
    --> ⊢ (∏ i_1, ∫ (x : Space), (if i_1 = i then D (g i_1) (ee k) x else g i_1 x) * if i_1 = j then D (g i_1) (ee k) x else g i_1 x) = 0
    apply Finset.prod_eq_zero (Finset.mem_univ i)
    --> ⊢ (∫ (x : Space), (if i = i then D (g i) (ee k) x else g i x) * if i = j then D (g i) (ee k) x else g i x) = 0
    simp only [if_true,if_neg n.symm]
    --> ⊢ ∫ (x : Space), D (g i) (ee k) x * g i x = 0
    have S := (H i).s
    --> S : Sm (g i)
    generalize g i=a at S
    --> a : Space → ℝ;  S : Sm a  ⊢ ∫ (x : Space), D a (ee k) x * a x = 0
    have := integral_bilinear_hasLineDerivAt_right_eq_neg_left_of_integrable (μ:=volume) (B:=ContinuousLinearMap.mul ℝ ℝ) (v:=ee k) (f:=a) (g:=a) (f':=D a (ee k)) (g':=D a (ee k)) (by ig S) (by ig S) (by ig S) (fun x _ => S.l _ x) (fun x _ => S.l _ x)
    --> this : ∫ (x : Space), ((ContinuousLinearMap.mul ℝ ℝ) (a x)) (D a (ee k) x) = -∫ (x : Space), ((ContinuousLinearMap.mul ℝ ℝ) (D a (ee k) x)) (a x)
    simp only [ContinuousLinearMap.mul_apply',mul_comm (a _)] at this; /-> this : ∫ (x : Space), D a (ee k) x * a x = -∫ (x : Space), D a (ee k) x * a x -/ linarith
  have P (i j) (n : j≠i) : ∫ x,C f (fun x => x i-x j) x ≤ if 0< |cz i-cz j|-ra i-ra j then 1/(|cz i-cz j|-ra i-ra j)*1 else 3/64*(43.334/ra i^2+43.334/ra j^2)+4/3 := by
    split_ifs with l
    --> l : 0 < |cz i - cz j| - ra i - ra j
    --> ⊢ ∫ (x : X), C f (fun x => x i - x j) x ≤ 1 / (|cz i - cz j| - ra i - ra j) * 1
    · refine (integral_mono (hP h n).1 (O.mul _).1 fun x => ?_).trans_eq (O.mul _).2
      --> x : X  ⊢ C f (fun x => x i - x j) x ≤ 1 / (|cz i - cz j| - ra i - ra j) * f x ^ 2
      by_cases e : f x=0
      --> e : f x = 0
      · simp [C,e]
      --> e : ¬f x = 0
      exact mul_le_mul_of_nonneg_right (one_div_le_one_div_of_le l (tri (z x e i) (z x e j))) (sq_nonneg _)
    --> l : ¬0 < |cz i - cz j| - ra i - ra j
    --> ⊢ ∫ (x : X), C f (fun x => x i - x j) x ≤ 3 / 64 * (43.334 / ra i ^ 2 + 43.334 / ra j ^ 2) + 4 / 3
    · have J := ((((hT h i).add (hT h j)).mul (3/64)).add ((his .univ fun k _ => cr i j k n).mul (-3/32))).add (O.mul (4/3))
      --> J : HI (fun x => 3 / 64 * (∑ k, D f (dd i k) x ^ 2 + ∑ k, D f (dd j k) x ^ 2) + -3 / 32 * ∑ i_1, D f (dd i i_1) x * D f (dd j i_1) x + 4 / 3 * f x ^ 2) (3 / 64 * ((∫ (x : X), ∑ k, D f (dd i k) x ^ 2) + ∫ (x : X), ∑ k, D f (dd j k) x ^ 2) + -3 / 32 * ∑ i, 0 + 4 / 3 * 1)
      refine ((hP h n).2.trans_eq (Eq.trans ?_ J.2)).trans ?_
      --> ⊢ ∫ (x : X), 3 / 16 * ∑ k, D f ((1 / 2) • (dd i k - dd j k)) x ^ 2 + 4 / 3 * f x ^ 2 = ∫ (x : X), (fun x => 3 / 64 * (∑ k, D f (dd i k) x ^ 2 + ∑ k, D f (dd j k) x ^ 2) + -3 / 32 * ∑ i_1, D f (dd i i_1) x * D f (dd j i_1) x + 4 / 3 * f x ^ 2) x
      · congr 1; ext x; simp only [D,map_smul,map_sub,smul_eq_mul,Fin.sum_univ_three]; /-> x : X  ⊢ (long) -/ ring
      --> ⊢ 3 / 64 * ((∫ (x : X), ∑ k, D f (dd i k) x ^ 2) + ∫ (x : X), ∑ k, D f (dd j k) x ^ 2) + -3 / 32 * ∑ i, 0 + 4 / 3 * 1 ≤ …
      · rw [Finset.sum_const_zero]; /-> ⊢ … + -3 / 32 * 0 + 4 / 3 * 1 ≤ … -/ linarith [T i,T j]
  have V (i) (b:ℝ) : (if cz i=b then 6.4999/ra i else if ra i< |cz i-b| then 1/(|cz i-b|+ra i)*1 else 0) ≤ ∫ x,C f (fun x => x i-!₂[0,0,b]) x := by
    split_ifs with e l
    --> e : cz i = b  ⊢ 6.4999 / ra i ≤ ∫ (x : X), C f (fun x => x i - !₂[0, 0, b]) x
    · subst e; simp only [C,fe i,mul_pow,←mul_assoc]
      --> ⊢ 6.4999 / ra i ≤ ∫ (x : X), 1 / ‖x i - !₂[0, 0, cz i]‖ * g i (x i) ^ 2 * (∏ j ∈ Finset.univ.erase i, g j (x j)) ^ 2
      exact (H i).v.trans_eq (I i fun y => 1/‖y-ce i‖*g i y^2).symm
    --> e : ¬cz i = b;  l : ra i < |cz i - b|
    --> ⊢ 1 / (|cz i - b| + ra i) * 1 ≤ ∫ (x : X), C f (fun x => x i - !₂[0, 0, b]) x
    · refine (O.mul _).2.ge.trans (integral_mono (O.mul _).1 (iN h _ _) fun x => ?_)
      --> x : X  ⊢ 1 / (|cz i - b| + ra i) * f x ^ 2 ≤ C f (fun x => x i - !₂[0, 0, b]) x
      by_cases e : f x=0
      --> e : f x = 0
      · simp [C,e]
      --> e : ¬f x = 0
      have t := abs_norm_sub_norm_le (x i-!₂[0,0,b]) (ce i-!₂[0,0,b])
      --> t : |‖x i - !₂[0, 0, b]‖ - ‖ce i - !₂[0, 0, b]‖| ≤ ‖x i - !₂[0, 0, b] - (ce i - !₂[0, 0, b])‖
      rw [sub_sub_sub_cancel_right,show ‖ce i-!₂[0,0,b]‖=|cz i-b| from nz _ _] at t
      --> t : |‖x i - !₂[0, 0, b]‖ - |cz i - b|| ≤ ‖x i - ce i‖
      obtain ⟨t1,t2⟩ := abs_le.1 (t.trans (z x e i))
      --> t1 : -ra i ≤ ‖x i - !₂[0, 0, b]‖ - |cz i - b|;  t2 : ‖x i - !₂[0, 0, b]‖ - |cz i - b| ≤ ra i
      exact mul_le_mul_of_nonneg_right (one_div_le_one_div_of_le (by linarith) (by linarith)) (sq_nonneg _)
    --> e : ¬cz i = b;  l : ¬ra i < |cz i - b|  ⊢ 0 ≤ ∫ (x : X), C f (fun x => x i - !₂[0, 0, b]) x
    · unfold C; /-> ⊢ 0 ≤ ∫ (x : X), 1 / ‖(fun x => x i - !₂[0, 0, b]) x‖ * f x ^ 2 -/ positivity
  refine ⟨f,h,fun i => closure_minimal (t:={x:X|‖x i-ce i‖ ≤ ra i}) (fun x e => z x e i) (isClosed_le (by fun_prop) (by fun_prop)),o,?_⟩
  --> ⊢ ∫ (x : X), en f x ≤ -24.559
  rw [(spl h o).2]
  --> ⊢ ((1 / 2 * ∑ i, ∫ (x : X), ∑ k, D f (dd i k) x ^ 2) + ∑ i, ∑ j < i, ∫ (x : X), C f (fun x => x i - x j) x) + -4 * ∑ i, ((∫ (x : X), C f (fun x => x i - na) x) + ∫ (x : X), C f (fun x => x i - nb) x) + 2 * 1 ≤ -24.559
  have a := Finset.sum_le_sum (s:=.univ) fun i _ => T i
  --> a : ∑ i, ∫ (x : X), ∑ k, D f (dd i k) x ^ 2 ≤ ∑ i, 43.334 / ra i ^ 2
  have b := Finset.sum_le_sum (s:=.univ) fun i _ => Finset.sum_le_sum (s:=.Iio i) fun j m => P i j (Finset.mem_Iio.1 m).ne
  --> b : ∑ i, ∑ i_1 < i, ∫ (x : X), C f (fun x => x i - x i_1) x ≤ ∑ i, ∑ i_1 < i, if 0 < |cz i - cz i_1| - ra i - ra i_1 then 1 / (|cz i - cz i_1| - ra i - ra i_1) * 1 else 3 / 64 * (43.334 / ra i ^ 2 + 43.334 / ra i_1 ^ 2) + 4 / 3
  have c := Finset.sum_le_sum (s:=.univ) fun i _ => add_le_add (V i (-4)) (V i 4)
  --> c : ∑ i, ((if cz i = -4 then 6.4999 / ra i else if ra i < |cz i - -4| then 1 / (|cz i - -4| + ra i) * 1 else 0) + if cz i = 4 then 6.4999 / ra i else if ra i < |cz i - 4| then 1 / (|cz i - 4| + ra i) * 1 else 0) ≤ ∑ i, ((∫ (x : X), C f (fun x => x i - !₂[0, 0, -4]) x) + ∫ (x : X), C f (fun x => x i - !₂[0, 0, 4]) x)
  refine (add_le_add (add_le_add (add_le_add (mul_le_mul_of_nonneg_left a (by norm_num)) b) (mul_le_mul_of_nonpos_left c (by norm_num))) le_rfl).trans ?_
  simp only [io,Fin.sum_univ_six,Fin.reduceLT,if_true,if_false,cz,ra,Matrix.cons_val]
  norm_num
abbrev Pm := Equiv.Perm (Fin 6)
lemma potp (σ : Pm) (x : X) : M.potential (x∘σ)=M.potential x := by
  have e (x:X) : ∑ i,∑ j∈Finset.Iio i,1/‖x i-x j‖=(∑ i,∑ j,1/‖x i-x j‖)/2 := by
    simp only [io,Fin.sum_univ_six,Fin.reduceLT,if_true,if_false,←dist_eq_norm,dist_self,dist_comm]; ring
  rw [pot,pot,e,e]
  --> ⊢ (∑ i, ∑ j, 1 / ‖(x ∘ ⇑σ) i - (x ∘ ⇑σ) j‖) / 2 - 4 * ∑ i, (1 / ‖(x ∘ ⇑σ) i - na‖ + 1 / ‖(x ∘ ⇑σ) i - nb‖) + 2 = (∑ i, ∑ j, 1 / ‖x i - x j‖) / 2 - 4 * ∑ i, (1 / ‖x i - na‖ + 1 / ‖x i - nb‖) + 2
  congr 3
  --> ⊢ ∑ i, ∑ j, 1 / ‖(x ∘ ⇑σ) i - (x ∘ ⇑σ) j‖ = ∑ i, ∑ j, 1 / ‖x i - x j‖
  · exact Fintype.sum_equiv σ _ _ fun i => Fintype.sum_equiv σ _ _ fun j => rfl
  --> ⊢ ∑ i, (1 / ‖(x ∘ ⇑σ) i - na‖ + 1 / ‖(x ∘ ⇑σ) i - nb‖) = ∑ i, (1 / ‖x i - na‖ + 1 / ‖x i - nb‖)
  · exact Fintype.sum_equiv σ _ _ fun j => rfl
lemma sqs (a : Pm → ℝ) (h : ∀ i j,a i≠0 → a j≠0 → j=i) : (∑ i,a i)^2=∑ i,a i^2 := by
  simp only [sq,Finset.sum_mul_sum]
  --> ⊢ ∑ i, ∑ j, a i * a j = ∑ x, a x * a x
  refine Finset.sum_congr rfl fun i _ => Fintype.sum_eq_single i fun j n => ?_
  --> i : Pm;  x✝ : i ∈ Finset.univ;  j : Pm;  n : j ≠ i  ⊢ a i * a j = 0
  by_contra e; /-> e : ¬a i * a j = 0  ⊢ False -/ exact n (h i j (left_ne_zero_of_mul e) (right_ne_zero_of_mul e))
def Ok (σ : Pm) := ∀ i,(σ i).val<3 ↔ i.val<3
lemma coef : ∃ a : Pm → ℝ,∑ σ,a σ^2=1 ∧ (∀ σ,a σ≠0 → Ok σ) ∧ ∀ i j,i≠j → (i.val<3 ↔ j.val<3) → ∀ σ,a (Equiv.swap i j*σ)= -a σ := by
  classical
  obtain ⟨b,hb⟩ : ∃ b : Pm → ℝ,∀ σ,b σ=if Ok σ then ((Equiv.Perm.sign σ:ℤ):ℝ) else 0 := ⟨_,fun _ => rfl⟩
  have p : 0<∑ σ,b σ^2 := Finset.sum_pos' (fun _ _ => sq_nonneg _) ⟨1,Finset.mem_univ _,by simp [hb,Ok]⟩
  generalize e : ∑ σ,b σ^2=N at p
  --> N : ℝ;  e : ∑ σ, b σ ^ 2 = N;  p : 0 < N
  refine ⟨fun σ => b σ/√N,?_,fun σ => not_imp_comm.1 fun h => by simp [hb,h],fun i j n l σ => ?_⟩
  --> ⊢ ∑ σ, (fun σ => b σ / √N) σ ^ 2 = 1
  · simp only [div_pow,←Finset.sum_div,e,Real.sq_sqrt p.le,div_self p.ne']
  --> i j : Fin 6;  n : i ≠ j;  l : ↑i < 3 ↔ ↑j < 3;  σ : Pm
  --> ⊢ (fun σ => b σ / √N) (Equiv.swap i j * σ) = -(fun σ => b σ / √N) σ
  have k (t) : (Equiv.swap i j t).val<3 ↔ t.val<3 := by rw [Equiv.swap_apply_def]; /-> ⊢ ↑(if t = i then j else if t = j then i else t) < 3 ↔ ↑t < 3 -/ split_ifs <;> omega
  have : Ok (Equiv.swap i j*σ) ↔ Ok σ := by simp only [Ok,Equiv.Perm.mul_apply,k]
  by_cases o : Ok σ <;> simp [hb,this,o,n,neg_div]
lemma sep (i j : Fin 6) : (i.val<3 ↔ j.val<3) → |cz i-cz j|-ra i-ra j ≤ 0 → i=j := by
  fin_cases i <;> fin_cases j <;> norm_num [cz,ra]
lemma HI.perm {f a} (h : HI f a) (σ : Pm) : HI (fun x => f (x∘σ)) a := by
  have m := (volume_measurePreserving_piCongrLeft (fun _:Fin 6 => Space) σ).symm
  --> m : MeasurePreserving (⇑(MeasurableEquiv.piCongrLeft (fun x => Space) σ).symm) volume volume
  exact ⟨m.integrable_comp_of_integrable h.1,(m.integral_comp' f).trans h.2⟩
lemma trial : ∃ g,M.IsState g ∧ M.energy g ≤  -24.559 := by
  obtain ⟨f,h,z,o,E⟩ := prodS
  --> f : X → ℝ;  h : Sm f;  z : ∀ (i : Fin 6), ∀ x ∈ tsupport f, ‖x i - ce i‖ ≤ ra i
  --> o : ∫ (x : X), f x ^ 2 = 1;  E : ∫ (x : X), en f x ≤ -24.559
  obtain ⟨a,a1,a2,a3⟩ := coef
  --> a : Pm → ℝ;  a1 : ∑ σ, a σ ^ 2 = 1;  a2 : ∀ (σ : Pm), a σ ≠ 0 → Ok σ
  --> a3 : ∀ (i j : Fin 6), i ≠ j → (↑i < 3 ↔ ↑j < 3) → ∀ (σ : Pm), a (Equiv.swap i j * σ) = -a σ
  have key (x:X) (b : Pm → ℝ) (l : ∀ σ:Pm,x∘σ∉tsupport f → b σ=0) : (∑ σ,a σ*b σ)^2=∑ σ,a σ^2*b σ^2 := by
    simp only [←mul_pow]; refine sqs _ fun σ τ s t => Equiv.ext fun i => ?_
    --> σ τ : Pm;  s : a σ * b σ ≠ 0;  t : a τ * b τ ≠ 0;  i : Fin 6  ⊢ τ i = σ i
    obtain ⟨j,e⟩ := σ.surjective (τ i)
    --> j : Fin 6;  e : σ j = τ i
    have := tri (z i _ (not_imp_comm.1 (l τ) (right_ne_zero_of_mul t))) (z j _ (not_imp_comm.1 (l σ) (right_ne_zero_of_mul s)))
    --> this : |cz i - cz j| - ra i - ra j ≤ ‖(x ∘ ⇑τ) i - (x ∘ ⇑σ) j‖
    simp only [Function.comp,e,sub_self,norm_zero] at this
    --> this : |cz i - cz j| - ra i - ra j ≤ 0
    rw [←e,sep i j (by rw [←a2 σ (left_ne_zero_of_mul s) j,e,a2 τ (left_ne_zero_of_mul t) i]) this]
  obtain ⟨g,hg⟩ : ∃ g : X → ℝ,g=fun x => ∑ σ:Pm,a σ*f (x∘σ) := ⟨_,rfl⟩
  have S : Sm g := by
    rw [hg]
    --> ⊢ Sm fun x => ∑ σ, a σ * f (x ∘ ⇑σ)
    refine ⟨ContDiff.sum fun σ _ => contDiff_const.mul (h.s.comp (contDiff_pi.2 fun i => contDiff_apply ℝ Space (σ i))),.intro (isCompact_iUnion fun σ:Pm => IsCompact.image h.k (f:=fun (x:X) i => x (σ.symm i)) (by fun_prop)) fun x n => Finset.sum_eq_zero fun σ _ => ?_⟩
    --> x : X;  n : x ∉ ⋃ i, (fun x i_1 => x ((Equiv.symm i) i_1)) '' tsupport f;  σ : Pm
    --> x✝ : σ ∈ Finset.univ  ⊢ a σ * f (x ∘ ⇑σ) = 0
    rw [image_eq_zero_of_notMem_tsupport (f:=f) fun m => n (Set.mem_iUnion.2 ⟨σ,x∘σ,m,by simp⟩),mul_zero]
  have q (x) : g x^2=∑ σ:Pm,a σ^2*f (x∘σ)^2 := by rw [hg]; /-> ⊢ (fun x => ∑ σ, a σ * f (x ∘ ⇑σ)) x ^ 2 = ∑ σ, a σ ^ 2 * f (x ∘ ⇑σ) ^ 2 -/ exact key x _ fun σ => image_eq_zero_of_notMem_tsupport
  have d (v x) : D g v x^2=∑ σ:Pm,a σ^2*D f (v∘σ) (x∘σ)^2 := by
    rw [←key x _ fun σ n => Dz n _]
    --> ⊢ D g v x ^ 2 = (∑ σ, a σ * D f (v ∘ ⇑σ) (x ∘ ⇑σ)) ^ 2
    refine congrArg (·^2) ((S.l v x).unique ?_)
    --> ⊢ HasDerivAt (fun t => g (x + t • v)) (∑ σ, a σ * D f (v ∘ ⇑σ) (x ∘ ⇑σ)) 0
    rw [hg]; /-> ⊢ HasDerivAt (fun t => (fun x => ∑ σ, a σ * f (x ∘ ⇑σ)) (x + t • v)) (∑ σ, a σ * D f (v ∘ ⇑σ) (x ∘ ⇑σ)) 0 -/ exact HasDerivAt.fun_sum fun (σ:Pm) _ => (h.l (v∘σ) (x∘σ)).const_mul (a σ)
  have t (x) : ∑ i,∑ k,D g (dd i k) x^2=∑ σ:Pm,a σ^2*∑ i,∑ k,D f (dd i k) (x∘σ)^2 := by
    simp only [d,Finset.mul_sum]
    --> ⊢ ∑ x_1, ∑ x_2, ∑ σ, a σ ^ 2 * D f (dd x_1 x_2 ∘ ⇑σ) (x ∘ ⇑σ) ^ 2 = ∑ x_1, ∑ x_2, ∑ i, a x_1 ^ 2 * D f (dd x_2 i) (x ∘ ⇑x_1) ^ 2
    rw [Finset.sum_congr rfl fun i _ => Finset.sum_comm,Finset.sum_comm]
    --> ⊢ ∑ y, ∑ x_1, ∑ x_2, a y ^ 2 * D f (dd x_1 x_2 ∘ ⇑y) (x ∘ ⇑y) ^ 2 = …
    refine Finset.sum_congr rfl fun σ _ => (Fintype.sum_equiv σ _ _ fun i => ?_).symm
    --> σ : Pm;  x✝ : σ ∈ Finset.univ;  i : Fin 6
    --> ⊢ ∑ i_1, a σ ^ 2 * D f (dd i i_1) (x ∘ ⇑σ) ^ 2 = ∑ x_1, a σ ^ 2 * D f (dd (σ i) x_1 ∘ ⇑σ) (x ∘ ⇑σ) ^ 2
    have this (k) : dd (σ i) k∘σ=dd i k := by funext j; /-> j : Fin 6  ⊢ (dd (σ i) k ∘ ⇑σ) j = dd i k j -/ simp [Pi.single_apply]
    simp only [this]
  have e (x) : en g x=∑ σ:Pm,a σ^2*en f (x∘σ) := by
    rw [en,t,q,Finset.sum_div,Finset.mul_sum,←Finset.sum_add_distrib]
    --> ⊢ ∑ x_1, ((a x_1 ^ 2 * ∑ i, ∑ k, D f (dd i k) (x ∘ ⇑x_1) ^ 2) / 2 + M.potential x * (a x_1 ^ 2 * f (x ∘ ⇑x_1) ^ 2)) = ∑ σ, a σ ^ 2 * en f (x ∘ ⇑σ)
    exact Finset.sum_congr rfl fun σ _ => by rw [en,potp]; /-> σ : Pm;  x✝ : σ ∈ Finset.univ  ⊢ (a σ ^ 2 * ∑ i, ∑ k, D f (dd i k) (x ∘ ⇑σ) ^ 2) / 2 + M.potential x * (a σ ^ 2 * f (x ∘ ⇑σ) ^ 2) = a σ ^ 2 * ((∑ i, ∑ k, D f (dd i k) (x ∘ ⇑σ) ^ 2) / 2 + M.potential x * f (x ∘ ⇑σ) ^ 2) -/ ring
  have I {b v} (H : HI b v) : ∫ x:X,∑ σ:Pm,a σ^2*b (x∘σ)=v := by
    rw [(his .univ fun σ _ => (H.perm σ).mul (a σ^2)).2,←Finset.sum_mul,a1,one_mul]
  refine ⟨g,⟨S.s,S.k,fun i j n l x => ?_,?_⟩,?_⟩
  --> i j : Fin 6;  n : i ≠ j;  l : ↑i < 3 ↔ ↑j < 3;  x : Fin 6 → Space  ⊢ g (x ∘ ⇑(Equiv.swap i j)) = -g x
  · simp only [hg]; rw [←Finset.sum_neg_distrib]
    --> ⊢ ∑ σ, a σ * f ((x ∘ ⇑(Equiv.swap i j)) ∘ ⇑σ) = ∑ x_1, -(a x_1 * f (x ∘ ⇑x_1))
    refine Fintype.sum_equiv (Equiv.mulLeft (Equiv.swap i j)) _ _ fun σ => ?_
    --> σ : Equiv.Perm (Fin 6)
    --> ⊢ … = -(a ((Equiv.mulLeft (Equiv.swap i j)) σ) * f (x ∘ ⇑((Equiv.mulLeft (Equiv.swap i j)) σ)))
    simp [a3 i j n l,Function.comp_assoc]
  --> ⊢ ∫ (x : Fin 6 → Space), g x ^ 2 = 1
  · simp only [q]; /-> ⊢ ∫ (x : Fin 6 → Space), ∑ σ, a σ ^ 2 * f (x ∘ ⇑σ) ^ 2 = 1 -/ exact I (b:=fun x => f x^2) ⟨by ig h,o⟩
  --> ⊢ M.energy g ≤ -24.559
  · simp only [enE,e]; /-> ⊢ ∫ (x : X), ∑ σ, a σ ^ 2 * en f (x ∘ ⇑σ) ≤ -24.559 -/ rwa [I (hi (spl h o).1)]
theorem main : Facts → Claim (-69.236) ∧ ¬Claim (159.586) := by
  intro _
  --> a✝ : Facts
  have A {f} := low (f:=f) (m:=0.6) (c:=0.2649) (K:=10.81) (mkQ (fun x y => by nlinarith [sq_nonneg (x+7.351*y),sq_nonneg y]) (fun x y => by nlinarith [sq_nonneg (x+2.3245*y),sq_nonneg y])) (by norm_num)
  --> A : ∀ {f : (Fin 6 → Space) → ℝ}, M.IsState f → -6 * 10.81 - 1.24 ≤ M.energy f + 0.6 * momentumCorrelation f
  have B {f} := low (f:=f) (m:= -0.19) (c:= -0.153) (K:=8.94) (mkQ (fun x y => by nlinarith [sq_nonneg (1.19*x+4.612*y),sq_nonneg y]) (fun x y => by nlinarith [sq_nonneg (x+18.8*y),sq_nonneg y])) le_rfl
  --> B : ∀ {f : (Fin 6 → Space) → ℝ}, M.IsState f → -6 * 8.94 - 1.24 ≤ M.energy f + -0.19 * momentumCorrelation f
  obtain ⟨g,S,E⟩ := trial
  --> g : (Fin 6 → Space) → ℝ;  S : M.IsState g;  E : M.energy g ≤ -24.559
  have U : M.groundEnergy ≤ M.energy g := csInf_le ⟨-100,by rintro _ ⟨f,s,rfl⟩; linarith [A s,B s]⟩ ⟨g,S,rfl⟩
  have ub : ∀ a∈{a|∃ ε>0,∀ f,M.IsState f → M.energy f ≤ M.groundEnergy+ε → a ≤ momentumCorrelation f},a ≤ 159.585 := by
    rintro a ⟨e,p,H⟩
    --> a e : ℝ;  p : e > 0
    --> H : ∀ (f : (Fin 6 → Space) → ℝ), M.IsState f → M.energy f ≤ M.groundEnergy + e → a ≤ momentumCorrelation f
    obtain ⟨_,⟨f,s,rfl⟩,l⟩ := Real.lt_sInf_add_pos (s:=M.energy '' {f|M.IsState f}) ⟨_,g,S,rfl⟩ (lt_min p (show (0:ℝ)<0.0001 by norm_num))
    --> f : (Fin 6 → Space) → ℝ;  s : f ∈ {f | M.IsState f}
    --> l : M.energy f < sInf (M.energy '' {f | M.IsState f}) + min e 1e-4
    change _<M.groundEnergy+_ at l
    --> l : M.energy f < M.groundEnergy + min e 1e-4
    linarith [H f s (by linarith [min_le_left e 0.0001]),min_le_right e 0.0001,B s]
  have m : ∃ ε>0,∀ f,M.IsState f → M.energy f ≤ M.groundEnergy+ε → -69.236 ≤ momentumCorrelation f := ⟨0.0001,by norm_num,fun f s l => by linarith [A s]⟩
  have : quantity ≤ 159.585 := csSup_le ⟨_,m⟩ ub
  exact ⟨le_csSup ⟨_,ub⟩ m,by unfold Claim; /-> ⊢ ¬159.586 ≤ quantity -/ linarith⟩
```
